# A donor with strong Rashba coupling: bounds proved in Lean

## Problem

I want a rigorous lower bound on the ground-state energy of an electron that is bound to a donor in a two-dimensional semiconductor with strong Rashba spin-orbit coupling. In effective atomic units, H = p²/2 + α (σ_x p_y - σ_y p_x) - 1/r, where α = 3 and σ are the Pauli matrices. The free band's minimum, at -α²/2 = -4.5, is a whole ring of momenta. So its density of states diverges there as in one dimension, and the donor binds the electron more deeply than by the 2 that it would without the coupling. The known value, from my own calculation, is -8.18716848219.

For this problem, please use the Birman–Schwinger principle, and give the tightest bound that it can give.

## Result

The exact value is -8.18716848218952705377143374411100532428514862595870101216504507672687935730586… The proved lower and upper bounds agree to 1099999 decimal places. The bounds differ by 1.2e-1100001 of the size of the lower one. The known value quoted above is only approximate. The proof may go beyond the method asked for, which alone could give a much weaker bound.

## The claim in Lean 4

```lean
import Mathlib

open MeasureTheory

abbrev Space := EuclideanSpace ℝ (Fin 2)

/-- The strength of the spin-orbit coupling. -/
noncomputable def rashba : ℝ := 3

/-- The Pauli matrices σ_x and σ_y. -/
def pauli : Fin 2 → Matrix (Fin 2) (Fin 2) ℂ :=
  ![!![0, 1; 1, 0], !![0, -Complex.I; Complex.I, 0]]

/-- The momentum along axis `k`, applied to the spinor `ψ`. -/
noncomputable def momentum (k : Fin 2) (ψ : Space → Fin 2 → ℂ) (r : Space) : Fin 2 → ℂ :=
  -Complex.I • fderiv ℝ ψ r (EuclideanSpace.single k 1)

/-- The density of the kinetic energy, with the spin-orbit coupling. -/
noncomputable def kinetic (ψ : Space → Fin 2 → ℂ) (r : Space) : ℝ :=
  (∑ k, ∑ s, ‖momentum k ψ r s‖ ^ 2 / 2) + rashba *
    (star (ψ r) ⬝ᵥ ((pauli 0).mulVec (momentum 1 ψ r) - (pauli 1).mulVec (momentum 0 ψ r))).re

noncomputable def density (ψ : Space → Fin 2 → ℂ) (r : Space) : ℝ :=
  ∑ s, ‖ψ r s‖ ^ 2

/-- Every state of the electron has energy at least `bound`. -/
def Claim (bound : ℝ) : Prop :=
  ∀ ψ : Space → Fin 2 → ℂ, ContDiff ℝ (⊤ : ℕ∞) ψ → HasCompactSupport ψ →
    bound * ∫ r, density ψ r ≤ ∫ r, (kinetic ψ r - density ψ r / ‖r‖)
```

## Numerical facts

These assertions were checked in ball arithmetic. The proof assumes them, as the proposition `Facts` about exact real numbers, with their definitions in the namespace `Numerics`. A body of `...` stands for an array in the certificate.

```python
# Written by solver/run.sh. See solver/README.md for the argument.
#
# In the Sturmian basis the inverse Birman-Schwinger operator at E = -L^2/2 is a sum of Jacobi matrices.
# This file checks that every channel but the ground channel has positive pivots, and that the ground channel's
# first pivot is zero to within (segments * (blocks + 1) + 2) * eps.
#
# That takes more than 16384 bits, so a long number is a list of digits, which stands for the sum of digit(d) * X^d.
# The digits are whole numbers that ball arithmetic handles exactly. Whatever is called a hint is never trusted:
# the proof uses only the residuals that are computed from it.
bits = 16384

an = real(3)  # rashba = an / bn
bn = real(1)
width = 6218  # Bits in a digit.
nn = 594  # Digits in the longest numbers.
half = 128
m = 2 * half  # Sturmians in a block.
blocks = 76  # Blocks in a segment.
segments = 81
pairs = 15
parts = 2 * pairs  # The order of Toom-Cook multiplication.
goal = 3654211
eps = 1 / real(2) ** goal
B = real(2) ** width
X = 1 / B
rows = (nn + parts - 1) // parts

def word(i: Nat) -> Nat: ...
def start(s: Nat) -> Nat: ...
def size(s: Nat) -> Nat: ...
def shift(k: Nat) -> Nat: ...
def slope() -> Real: ...
def beta() -> Real: ...
def reach() -> Nat: ...
def other(p: Nat, q: Nat) -> Real: ...

@table(2 * nn)
def Xp(d: Nat) -> Real:
    return X ** d

# The digits of L, each plus 2^64. They are written out so that Lean can see them.
def literal(d: Nat) -> Real:
    return (((((((((18446744073709551620 if d < 1 else
296597558701484272101354…(1871 characters)) if d < 2 else
(367377188286631179504081…(1872 characters) if d < 3 else
610093162658548755255253…(1872 characters))) if d < 4 else
((283839695803324836720363…(1872 characters) if d < 5 else
# Left out here: 3 repetitive lines.

571882360541171046816669…(1872 characters))))) if d < 9 else
(((102650231680596281772174…(1872 characters) if d < 10 else
# Left out here: 7 repetitive lines.

459437137084515328059204…(1872 characters)))))) if d < 18 else
((((276845908180795408659509…(1872 characters) if d < 19 else
# Left out here: 12 repetitive lines.

121981477062523263572249…(1872 characters)))) if d < 32 else
# Left out here: 4 repetitive lines.

351809737422452339407695…(1872 characters))))))) if d < 37 else
(((((375481267423973762251694…(1872 characters) if d < 38 else
# Left out here: 35 repetitive lines.

353186655953130494103961…(1872 characters)))))))) if d < 74 else
((((((359984884350002428596658…(1872 characters) if d < 75 else
# Left out here: 72 repetitive lines.

755234865573631640314771…(1871 characters))))))))) if d < 148 else
(((((((334134416132118543415464…(1872 characters) if d < 149 else
# Left out here: 147 repetitive lines.

250213850690224700180129…(1872 characters)))))))))) if d < 297 else
((((((((200104790563725507628060…(1872 characters) if d < 298 else
# Left out here: 298 repetitive lines.

@table(rows * parts)
def lam(d: Nat) -> Real:
    return literal(d) - 18446744073709551616

L = sum(lam(d) * Xp(d) for d in range(nn))
A = an ** 2

# ---- All the other channels: Schur's test.

def pivot(p: Nat, q: Nat) -> Real:
    return other(p, q) if p + q < reach() else beta() * q

assert 0 < beta() and (an / bn) ** 2 <= beta() ** 2 and 2 <= (L - beta()) * (real(reach()) + 1)
assert all((p % 2 == 0 and (q == p or q == p + 2)) or (0 <= pivot(p, q) and 0 < pivot(q, p + 2) and
           pivot(p, q) + (an / bn) ** 2 * ((real(p) + 1) * (real(p) + 2)) / pivot(q, p + 2) <= L * (real(p) + q + 1) - 2)
           for p in range(reach()) for q in range(reach()))

# ---- The ground channel. Its pivots, times bn, obey t(l) = diag(l) - A e(l) / t(l + 1).

assert (1 <= L and 0 < slope() and slope() + A / slope() <= 2 * (bn * L) and
        slope() + 2 * (A / slope()) <= 3 * (bn * L) - 2 * bn and A / slope() <= bn * L)

def diag(l: Nat) -> Real:
    return bn * L * (2 * real(l) + 1) - 2 * bn

def least(l: Nat) -> Real:
    return slope() * (2 * real((l + 1) // 2) - 1)

def weight(l: Nat) -> Real:
    return (real(l) + 1) ** 2 * (A / slope() ** 2) ** l

# ---- Hints: reading long numbers, and rounding to a whole number by bisection.

def load(i: Nat, count: Nat) -> Real:
    return 0 if count == 0 else load(i + 1, count - 1) * 18446744073709551616 + word(i)

@table(513)
def big(w: Nat) -> Real:
    return real(2) ** (63 * w)

@table(513)
def small(w: Nat) -> Real:
    return 1 / big(w)

def span(x: Real, a: Nat, s: Nat) -> Nat:
    return a if s == 0 else span(x, a if x < big(a + s) else a + s, s // 2)

def find(x: Real, a: Nat, s: Nat) -> Nat:
    return a if s == 0 else find(x, a if x < a + s else a + s, s // 2)

def fraction(x: Real, w: Nat) -> Real:
    return x - find(x, 0, 4611686018427387904) if w == 0 else fraction((x - find(x, 0, 4611686018427387904)) * big(1), w - 1)

def nearest(x: Real) -> Real:
    y = x + 0.5
    w = span(2 * abs(y), 0, 256)
    return y - fraction(y * small(w) + 4611686018427387904, w)

# nearest(x + y), in two stages, because the sum has too many bits.
def nearest2(x: Real, y: Real) -> Real:
    w = span(2 * abs(y), 0, 256) + 1
    a = nearest(x * (4 * small(w))) * (big(w) / 4)
    return a + nearest(x - a + y)

# The carry out of the digit x, which comes before y. What is left of the previous digit cancels its leading bits.
def carry(left: Real, x: Real, y: Real) -> Real:
    return nearest2(left + x * X, y * Xp(2)) - left

# ---- Toom-Cook multiplication, with the nodes 1, -1, 2, -2, ...

@table(parts, parts)
def node(t: Nat, a: Nat) -> Real:
    return (real(t) + 1) ** a

@table(2 * parts, parts)
def W(r: Nat, t: Nat) -> Real:
    return load((r * parts + t + 1) * 5, 5) - real(2) ** (64 * 5 - 1)

Delta = load(0, 5)

def mix(sign: Nat, x: Real, y: Real) -> Real:
    return x + y if sign == 0 else x - y

assert 0 < Delta and all(sum(W(r, t) * mix(r % 2, (real(t) + 1) ** a, (-(real(t) + 1)) ** a) for t in range(parts)) ==
                         (Delta if a == r else 0) for r in range(2 * parts) for a in range(2 * parts))

# ---- Hints: the powers of L, by doubling.

def P0(j: Nat, d: Nat) -> Real:
    return lam(d) if j == 1 else 1 if d == 0 else 0

@table(2, rows, parts, 2)
def PE1(j: Nat, b: Nat, t: Nat, h: Nat) -> Real:
    return 0 if j < 1 else sum(node(t, 2 * a + h) * P0(j, parts * b + (2 * a + h)) for a in range(pairs))
@table(1, parts, 2, rows + 1)
def PF1(j: Nat, t: Nat, h: Nat, b: Nat) -> Real:
    u = (j + 2) // 2
    v = (j + 3) // 2
    return sum(mix(h, PE1(u, i, t, 0), PE1(u, i, t, 1)) * mix(h, PE1(v, b - 1 - i, t, 0), PE1(v, b - 1 - i, t, 1)) for i in range(b))
@table(1, nn + 2)
def PR1(j: Nat, d: Nat) -> Real:
    return sum(W(d % parts, t) * mix(d % 2, PF1(j, t, 0, d // parts + 1), PF1(j, t, 1, d // parts + 1)) +
               W(d % parts + parts, t) * mix(d % 2, PF1(j, t, 0, d // parts), PF1(j, t, 1, d // parts))
               for t in range(parts)) / Delta if d < nn else 0
@table(1, nn + 1)
def PC1(j: Nat, d: Nat) -> Real:
    return 0 if d == 0 else nearest(PR1(j, d) * X) + nearest(PR1(j, d + 1) * Xp(2))
@table(3, rows * parts)
def P1(j: Nat, d: Nat) -> Real:
    i = j - 2
    return P0(j, d) if j <= 1 else PR1(i, d) + PC1(i, d + 1) - PC1(i, d) * B if d < nn else 0

# Left out here: 147 repetitive lines, which define PE2, PF2, PR2, PC2, P2, PE3, PF3, PR3, PC3, P3, PE4, PF4 and more.

@table(m + 1, rows * parts)
def power(j: Nat, d: Nat) -> Real:
    return 0 if d < 1 else P8(j, d - 1)

# How far power(j + 1) is from L * power(j).
@table(m)
def powerError(j: Nat) -> Real:
    def D(e: Nat, d: Nat) -> Real:
        return lam(d) if e == 0 else power(j, d) if e == 4 else 0
    @table(6, rows, parts, 2)
    def E(e: Nat, b: Nat, t: Nat, h: Nat) -> Real:
        return sum(node(t, 2 * a + h) * D(e, parts * b + (2 * a + h)) for a in range(pairs))
    @table(parts, 2, 2, rows + 1)
    def F(t: Nat, h: Nat, o: Nat, b: Nat) -> Real:
        return sum(mix(h, E(2 * o, i, t, 0), E(2 * o, i, t, 1)) * mix(h, E(4, b - 1 - i, t, 0), E(4, b - 1 - i, t, 1)) +
                   mix(h, E(2 * o + 1, i, t, 0), E(2 * o + 1, i, t, 1)) * mix(h, E(5, b - 1 - i, t, 0), E(5, b - 1 - i, t, 1))
                   for i in range(b))
    @table(2, nn)
    def R(o: Nat, d: Nat) -> Real:
        return sum(W(d % parts, t) * mix(d % 2, F(t, 0, o, d // parts + 1), F(t, 1, o, d // parts + 1)) +
                   W(d % parts + parts, t) * mix(d % 2, F(t, 0, o, d // parts), F(t, 1, o, d // parts))
                   for t in range(parts)) / Delta
    return (abs(sum((R(0, d) - power(j + 1, d)) * Xp(d) for d in range(nn))) +
            sum(abs(D(0, d)) for d in range(nn)) * sum(abs(D(4, d)) for d in range(nn)) * Xp(nn))

delta1 = 2 * sum(powerError(j) for j in range(m))
assert all(powerError(j) <= delta1 for j in range(m))
delta2 = delta1 * (L + 1) ** m

# ---- Block k's transfer matrix is a polynomial in k and L. This is the coefficient of k^i L^j after n - 1 steps.

@table(2, m + 2, m + 2, m + 1)
def poly(c: Nat, n: Nat, i: Nat, j: Nat) -> Real:
    r = (m + 1 - n) // 2
    return (0 if n < i or n - 1 < j else (1 if n == c and i == 0 else 0) if n < 2 else
            bn * ((0 if j == 0 else (2 * (m + 1 - n) + 1) * poly(c, n - 1, i, j - 1) +
                   2 * m * (0 if i == 0 else poly(c, n - 1, i - 1, j - 1))) - 2 * poly(c, n - 1, i, j)) -
            A * ((2 * r + 1) * (2 * r + 2) * poly(c, n - 2, i, j) + (0 if i == 0 else
                 (4 * r + 3) * m * poly(c, n - 2, i - 1, j) + m * m * (0 if i - 1 == 0 else poly(c, n - 2, i - 1 - 1, j)))))

@table(nn, 4, m + 2)
def coefRaw(d: Nat, e: Nat, i: Nat) -> Real:
    return sum(poly(e % 2, m + e // 2, i, j) * power(j, d) for j in range(m + 1))

@table(nn + 1, 4, m + 2)
def coefCarry(d: Nat, e: Nat, i: Nat) -> Real:
    return nearest(coefRaw(d, e, i) * X) if 0 < d and d < nn else 0

# Hint: digit d of the coefficient of k^i in entry e.
@table(nn, 4, m + 2)
def coef(d: Nat, e: Nat, i: Nat) -> Real:
    return coefRaw(d, e, i) + coefCarry(d + 1, e, i) - coefCarry(d, e, i) * B

@table(4, m + 2)
def coefError(e: Nat, i: Nat) -> Real:
    return (abs(sum((coefRaw(d, e, i) - coef(d, e, i)) * Xp(d) for d in range(nn))) +
            sum(abs(poly(e % 2, m + e // 2, i, j)) for j in range(m + 1)) * delta2)

@table(4, m + 2)
def coefNorm(e: Nat, i: Nat) -> Real:
    return sum(abs(coef(d, e, i)) for d in range(nn))

delta3 = 2 * sum(coefError(e, i) for e in range(4) for i in range(m + 2))
norm3 = 2 * sum(coefNorm(e, i) for e in range(4) for i in range(m + 2))
assert all(coefError(e, i) <= delta3 and coefNorm(e, i) <= norm3 for e in range(4) for i in range(m + 2))

def horner(d: Nat, e: Nat, k: Real, i: Nat) -> Real:
    return 0 if i == 0 else horner(d, e, k, i - 1) * k + coef(d, e, m + 2 - i)

# ---- Hints: the pivots at the ends of the segments.

@table(segments + 1, rows * parts)
def mark(s: Nat, d: Nat) -> Real:
    return load(start(s) + d * 98, 98) if d < size(s) else 0

def marked(s: Nat) -> Real:
    return sum(mark(s, d) * Xp(d) for d in range(size(s)))

# Whether block k took the old pivot to p / q, with an error that moves the first pivot by at most eps.
def good(ok: Nat, k: Nat, n: Nat, residual: Real, norm: Real, q: Real, p: Real) -> Nat:
    error = residual + sum(real(k) ** i for i in range(m + 2)) * (delta3 + 2 * norm3 * Xp(n)) * norm
    return 1 if (ok == 1 and 0 < q and least(m * k) * q <= p and
                 weight(m * k) * (error * (1 + abs(diag(m * k)) + 2 * A / slope())) <= eps * (Xp(shift(k)) * q)) else 0

# Whether the continued fraction takes marked(s + 1) to marked(s).
# In each table D, rows 0 to 3 are a block's matrix, and rows 4 and 5 are a pivot's denominator and numerator.
def segment(s: Nat) -> Nat:
    n = size(s)
    n2 = (n + parts - 1) // parts
    @table(n, 4, blocks)
    def M(d: Nat, e: Nat, z: Nat) -> Real:
        return horner(d, e, blocks * s + z, m + 2)
    @table(6, n2 * parts)
    def D76(e: Nat, d: Nat) -> Real:
        return (M(d, e, 75) if e < 4 else
            (1 if d == 0 else 0) if e == 4 else mark(s + 1, d)) if d < n else 0
    @table(6, n2, parts, 2)
    def E76(e: Nat, b: Nat, t: Nat, h: Nat) -> Real:
        return sum(node(t, 2 * a + h) * D76(e, parts * b + (2 * a + h)) for a in range(pairs))
    @table(parts, 2, 2, n2 + 1)
    def F76(t: Nat, h: Nat, o: Nat, b: Nat) -> Real:
        return sum(mix(h, E76(2 * o, i, t, 0), E76(2 * o, i, t, 1)) * mix(h, E76(4, b - 1 - i, t, 0), E76(4, b - 1 - i, t, 1)) +
                   mix(h, E76(2 * o + 1, i, t, 0), E76(2 * o + 1, i, t, 1)) * mix(h, E76(5, b - 1 - i, t, 0), E76(5, b - 1 - i, t, 1))
                   for i in range(b))
    @table(2, n)
    def R76(o: Nat, d: Nat) -> Real:
        return sum(W(d % parts, t) * mix(d % 2, F76(t, 0, o, d // parts + 1), F76(t, 1, o, d // parts + 1)) +
                   W(d % parts + parts, t) * mix(d % 2, F76(t, 0, o, d // parts), F76(t, 1, o, d // parts))
                   for t in range(parts)) / Delta
    @table(2, (n + 1) // 2)
    def H76(o: Nat, i: Nat) -> Real:
        return nearest2(R76(o, 2 * i) * X, R76(o, 2 * i + 1) * Xp(2) if 2 * i + 1 < n else 0)
    @table(2, n + 1)
    def C76(o: Nat, d: Nat) -> Real:
        return 0 if d == n else H76(o, d // 2) if d % 2 == 0 else carry(
            R76(o, d - 1) - H76(o, d // 2) * B, R76(o, d), R76(o, d + 1) if d + 1 < n else 0)
    @table(6, n2 * parts)
    def D75(e: Nat, d: Nat) -> Real:
        return (M(d, e, 74) if e < 4 else
            (R76(e - 4, d + shift(blocks * s + 75)) - C76(e - 4, d + shift(blocks * s + 75)) * B + C76(e - 4, d + shift(blocks * s + 75) + 1) if d + shift(blocks * s + 75) < n else 0)) if d < n else 0
    def S75(i: Nat, e: Nat, j: Nat) -> Real:
        return sum(abs(D76(e, d)) if i == 0 else (D75(e, d) if i == 1 else
                   (R76(e - 4, d) if d < n else 0) - (0 if d < j else D75(e, d - j))) * Xp(d) for d in range(j + n))
    ok75 = good(1, blocks * s + 75, n, abs(S75(2, 4, shift(blocks * s + 75))) + abs(S75(2, 5, shift(blocks * s + 75))),
        S75(0, 4, 0) + S75(0, 5, 0), S75(1, 4, 0), S75(1, 5, 0))
    @table(6, n2, parts, 2)
    def E75(e: Nat, b: Nat, t: Nat, h: Nat) -> Real:
        return sum(node(t, 2 * a + h) * D75(e, parts * b + (2 * a + h)) for a in range(pairs))
    @table(parts, 2, 2, n2 + 1)
    def F75(t: Nat, h: Nat, o: Nat, b: Nat) -> Real:
        return sum(mix(h, E75(2 * o, i, t, 0), E75(2 * o, i, t, 1)) * mix(h, E75(4, b - 1 - i, t, 0), E75(4, b - 1 - i, t, 1)) +
                   mix(h, E75(2 * o + 1, i, t, 0), E75(2 * o + 1, i, t, 1)) * mix(h, E75(5, b - 1 - i, t, 0), E75(5, b - 1 - i, t, 1))
                   for i in range(b))
    @table(2, n)
    def R75(o: Nat, d: Nat) -> Real:
        return sum(W(d % parts, t) * mix(d % 2, F75(t, 0, o, d // parts + 1), F75(t, 1, o, d // parts + 1)) +
                   W(d % parts + parts, t) * mix(d % 2, F75(t, 0, o, d // parts), F75(t, 1, o, d // parts))
                   for t in range(parts)) / Delta
    @table(2, (n + 1) // 2)
    def H75(o: Nat, i: Nat) -> Real:
        return nearest2(R75(o, 2 * i) * X, R75(o, 2 * i + 1) * Xp(2) if 2 * i + 1 < n else 0)
    @table(2, n + 1)
    def C75(o: Nat, d: Nat) -> Real:
        return 0 if d == n else H75(o, d // 2) if d % 2 == 0 else carry(
            R75(o, d - 1) - H75(o, d // 2) * B, R75(o, d), R75(o, d + 1) if d + 1 < n else 0)
    @table(6, n2 * parts)
    def D74(e: Nat, d: Nat) -> Real:
        return (M(d, e, 73) if e < 4 else
            (R75(e - 4, d + shift(blocks * s + 74)) - C75(e - 4, d + shift(blocks * s + 74)) * B + C75(e - 4, d + shift(blocks * s + 74) + 1) if d + shift(blocks * s + 74) < n else 0)) if d < n else 0
    def S74(i: Nat, e: Nat, j: Nat) -> Real:
        return sum(abs(D75(e, d)) if i == 0 else (D74(e, d) if i == 1 else
                   (R75(e - 4, d) if d < n else 0) - (0 if d < j else D74(e, d - j))) * Xp(d) for d in range(j + n))
    ok74 = good(ok75, blocks * s + 74, n, abs(S74(2, 4, shift(blocks * s + 74))) + abs(S74(2, 5, shift(blocks * s + 74))),
        S74(0, 4, 0) + S74(0, 5, 0), S74(1, 4, 0), S74(1, 5, 0))
    @table(6, n2, parts, 2)
    def E74(e: Nat, b: Nat, t: Nat, h: Nat) -> Real:
        return sum(node(t, 2 * a + h) * D74(e, parts * b + (2 * a + h)) for a in range(pairs))
    @table(parts, 2, 2, n2 + 1)
    def F74(t: Nat, h: Nat, o: Nat, b: Nat) -> Real:
        return sum(mix(h, E74(2 * o, i, t, 0), E74(2 * o, i, t, 1)) * mix(h, E74(4, b - 1 - i, t, 0), E74(4, b - 1 - i, t, 1)) +
                   mix(h, E74(2 * o + 1, i, t, 0), E74(2 * o + 1, i, t, 1)) * mix(h, E74(5, b - 1 - i, t, 0), E74(5, b - 1 - i, t, 1))
                   for i in range(b))
    @table(2, n)
    def R74(o: Nat, d: Nat) -> Real:
        return sum(W(d % parts, t) * mix(d % 2, F74(t, 0, o, d // parts + 1), F74(t, 1, o, d // parts + 1)) +
                   W(d % parts + parts, t) * mix(d % 2, F74(t, 0, o, d // parts), F74(t, 1, o, d // parts))
                   for t in range(parts)) / Delta
    @table(2, (n + 1) // 2)
    def H74(o: Nat, i: Nat) -> Real:
        return nearest2(R74(o, 2 * i) * X, R74(o, 2 * i + 1) * Xp(2) if 2 * i + 1 < n else 0)
    @table(2, n + 1)
    def C74(o: Nat, d: Nat) -> Real:
        return 0 if d == n else H74(o, d // 2) if d % 2 == 0 else carry(
            R74(o, d - 1) - H74(o, d // 2) * B, R74(o, d), R74(o, d + 1) if d + 1 < n else 0)
    @table(6, n2 * parts)
    def D73(e: Nat, d: Nat) -> Real:
        return (M(d, e, 72) if e < 4 else
            (R74(e - 4, d + shift(blocks * s + 73)) - C74(e - 4, d + shift(blocks * s + 73)) * B + C74(e - 4, d + shift(blocks * s + 73) + 1) if d + shift(blocks * s + 73) < n else 0)) if d < n else 0
    def S73(i: Nat, e: Nat, j: Nat) -> Real:
        return sum(abs(D74(e, d)) if i == 0 else (D73(e, d) if i == 1 else
                   (R74(e - 4, d) if d < n else 0) - (0 if d < j else D73(e, d - j))) * Xp(d) for d in range(j + n))
    ok73 = good(ok74, blocks * s + 73, n, abs(S73(2, 4, shift(blocks * s + 73))) + abs(S73(2, 5, shift(blocks * s + 73))),
        S73(0, 4, 0) + S73(0, 5, 0), S73(1, 4, 0), S73(1, 5, 0))
    @table(6, n2, parts, 2)
    def E73(e: Nat, b: Nat, t: Nat, h: Nat) -> Real:
        return sum(node(t, 2 * a + h) * D73(e, parts * b + (2 * a + h)) for a in range(pairs))
    … (23 more lines like those above)
                   (R73(e - 4, d) if d < n else 0) - (0 if d < j else D72(e, d - j))) * Xp(d) for d in range(j + n))
    ok72 = good(ok73, blocks * s + 72, n, abs(S72(2, 4, shift(blocks * s + 72))) + abs(S72(2, 5, shift(blocks * s + 72))),
        S72(0, 4, 0) + S72(0, 5, 0), S72(1, 4, 0), S72(1, 5, 0))
    @table(6, n2, parts, 2)
    def E72(e: Nat, b: Nat, t: Nat, h: Nat) -> Real:
        … (2078 more lines like those above)
    def D0(e: Nat, d: Nat) -> Real:
        return ((mark(s, d) if e == 0 else 0) if e < 4 else
            (R1(e - 4, d + shift(blocks * s + 0)) - C1(e - 4, d + shift(blocks * s + 0)) * B + C1(e - 4, d + shift(blocks * s + 0) + 1) if d + shift(blocks * s + 0) < n else 0)) if d < n else 0
    def S0(i: Nat, e: Nat, j: Nat) -> Real:
        return sum(abs(D1(e, d)) if i == 0 else (D0(e, d) if i == 1 else
                   … (15 more lines like those above)
                   for t in range(parts)) / Delta
    return 1 if (ok0 == 1 and weight(m * (blocks * s)) * (abs(sum((R0(0, d) - D0(5, d)) * Xp(d) for d in range(n))) +
                 sum(abs(D0(0, d)) for d in range(n)) * sum(abs(D0(4, d)) for d in range(n)) * Xp(n)) <=
                 eps * sum(D0(4, d) * Xp(d) for d in range(n))) else 0

N = m * (blocks * segments)
assert abs(marked(0)) <= eps and least(N) <= marked(segments) and weight(N) * (diag(N) + marked(segments)) <= eps
assert all(0 < size(s + 1) and size(s + 1) <= size(s) and size(s) <= nn and
           least(m * (blocks * (s + 1))) <= marked(s + 1) for s in range(segments))

# Eight equal shares, so that no more than eight segments are in memory at once.
def passes(s: Nat) -> Nat:
    return segment(s) if s < segments else 1

assert all(passes(16 * i + w) == 1 and passes(16 * i + (15 - w)) == 1 for w in range(8) for i in range(segments // 16 + 1))
```

The certificate's arrays, by value or by size: word: 2376587; start: 82; size: 82; shift: 6156; slope = 6.762094632902738; beta = 3.0000000000030003; reach = 4; other: 6 × 6.

## Proof

Comments that start with `-->` or `/->` are Lean's own output: what is new in the first goal and its hypotheses before the next tactic, apart from very long entries. In them, … is a subterm that hasn't changed since that goal or hypothesis was last shown.

```lean
/-! ## 1. The Coulomb Sturmians

In the Levi-Civita coordinate `w`, with `x + i y ∝ w²`, the measure `dx dy / r` is Lebesgue's, and the
eigenfunctions of the Birman–Schwinger operator without spin-orbit coupling are the Hermite functions.
Here we construct them with ladder operators, and prove that they are complete. -/

noncomputable section
namespace BS
open Complex ComplexConjugate LineDeriv FourierTransform

abbrev Sw := SchwartzMap ℂ ℂ

lemma lin_temperate (a b : ℂ) : Function.HasTemperateGrowth (fun w : ℂ => a * w + b * conj w) :=
  ((Function.HasTemperateGrowth.const a).mul Function.HasTemperateGrowth.id').add
    ((Function.HasTemperateGrowth.const b).mul conjCLE.hasTemperateGrowth)

/-- The general operator that is linear in position and momentum. -/
def Op (a b c d : ℂ) : Sw →L[ℂ] Sw :=
  SchwartzMap.smulLeftCLM ℂ (fun w : ℂ => a * w + b * conj w) +
    c • lineDerivOpCLM ℂ Sw (1 : ℂ) + d • lineDerivOpCLM ℂ Sw I

lemma Op_apply (a b c d : ℂ) (u : Sw) (w : ℂ) :
    Op a b c d u w = (a * w + b * conj w) * u w + c * fderiv ℝ u w 1 + d * fderiv ℝ u w I := by
  simp [Op, SchwartzMap.smulLeftCLM_apply_apply (lin_temperate a b),
    SchwartzMap.lineDerivOp_apply_eq_fderiv]

lemma Op_fderiv (a b c d : ℂ) (u : Sw) (w h : ℂ) :
    fderiv ℝ (Op a b c d u) w h = (a * h + b * conj h) * u w + (a * w + b * conj w) * fderiv ℝ u w h
      + c * fderiv ℝ (fderiv ℝ u) w h 1 + d * fderiv ℝ (fderiv ℝ u) w h I := by
  have h2 : HasFDerivAt (fderiv ℝ u) (fderiv ℝ (fderiv ℝ u) w) w :=
    (SchwartzMap.fderivCLM ℝ ℂ ℂ u).hasFDerivAt w
  have h1 := (((((hasFDerivAt_id (𝕜 := ℝ) w).const_mul a).add
    ((conjCLE.hasFDerivAt (x := w)).const_mul b)).mul (u.hasFDerivAt w)).add
    ((h2.clm_apply (hasFDerivAt_const (1 : ℂ) w)).const_mul c)).add
    ((h2.clm_apply (hasFDerivAt_const I w)).const_mul d)
  --> h1 : HasFDerivAt ((((fun y => a * id y) + fun y => b * conjCLE y) * ⇑u + fun y => c * (fderiv ℝ (⇑u) y) 1) + fun y => d * (fderiv ℝ (⇑u) y) I) (((fun y => a * id y) + fun y => b * conjCLE y) w • fderiv ℝ (⇑u) w + u w • (a • ContinuousLinearMap.id ℝ ℂ + b • ↑conjCLE) + c • (fderiv ℝ (⇑u) w ∘SL 0 + (fderiv ℝ (fderiv ℝ ⇑u) w).flip 1) + d • (fderiv ℝ (⇑u) w ∘SL 0 + (fderiv ℝ (fderiv ℝ ⇑u) w).flip I)) w
  rw [(h1.congr_of_eventuallyEq (f₁ := Op a b c d u) (.of_forall fun z => Op_apply a b c d u z)).fderiv]
  --> ⊢ (((fun y => a * id y) + fun y => b * conjCLE y) w • fderiv ℝ (⇑u) w + u w • (a • ContinuousLinearMap.id ℝ ℂ + b • ↑conjCLE) + c • (fderiv ℝ (⇑u) w ∘SL 0 + (fderiv ℝ (fderiv ℝ ⇑u) w).flip 1) + d • (fderiv ℝ (⇑u) w ∘SL 0 + (fderiv ℝ (fderiv ℝ ⇑u) w).flip I)) h = …
  simp
  --> ⊢ … + (u w * (a * h) + u w * (b * (starRingEnd ℂ) h)) = (a * h + b * (starRingEnd ℂ) h) * u w + (a * w + b * (starRingEnd ℂ) w) * (fderiv ℝ (⇑u) w) h
  ring

lemma Op_comm (a b c d a' b' c' d' : ℂ) (u : Sw) :
    Op a b c d (Op a' b' c' d' u) = Op a' b' c' d' (Op a b c d u) +
      (c * (a' + b') + d * (a' - b') * I - c' * (a + b) - d' * (a - b) * I) • u := by
  ext w
  --> w : ℂ  ⊢ ((Op a b c d) ((Op a' b' c' d') u)) w = ((Op a' b' c' d') ((Op a b c d) u) + …) w
  have h : fderiv ℝ (fderiv ℝ u) w I 1 = fderiv ℝ (fderiv ℝ u) w 1 I :=
    ((u.smooth 2).contDiffAt.isSymmSndFDerivAt (by simp)) I 1
  simp only [add_apply, smul_apply, smul_eq_mul, Op_apply _ _ _ _ _ w, Op_fderiv, h, conj_I, map_one]
  ring

def toL : Sw →L[ℂ] Lp ℂ 2 (volume : Measure ℂ) := SchwartzMap.toLpCLM ℂ ℂ 2 volume

def ip (u v : Sw) : ℂ := inner ℂ (toL u) (toL v)

lemma ip_eq (u v : Sw) : ip u v = ∫ w, conj (u w) * v w := by
  simp [ip, toL, mul_comm]

lemma ip_int (u v : Sw) : Integrable fun w => conj (u w) * v w :=
  v.integrable.bdd_mul (c := SchwartzMap.seminorm ℝ 0 0 u) (by fun_prop)
    (.of_forall fun w => by simpa using u.norm_le_seminorm ℝ w)

lemma ip_deriv (u v : Sw) (h : ℂ) : ip u (∂_{h} v) = - ip (∂_{h} u) v := by
  rw [ip_eq, ip_eq]
  --> ⊢ ∫ (w : ℂ), (starRingEnd ℂ) (u w) * (∂_{h} v) w = -∫ (w : ℂ), (starRingEnd ℂ) ((∂_{h} u) w) * v w
  exact SchwartzMap.integral_bilinear_lineDerivOp_right_eq_neg_left u v
    ((ContinuousLinearMap.mul ℝ ℂ).comp conjCLE.toContinuousLinearMap) h

@[simp] lemma ip_add_left (u v w : Sw) : ip (u + v) w = ip u w + ip v w := by
  simp [ip, inner_add_left]
@[simp] lemma ip_add_right (u v w : Sw) : ip w (u + v) = ip w u + ip w v := by
  simp [ip, inner_add_right]
@[simp] lemma ip_smul_left (c : ℂ) (u v : Sw) : ip (c • u) v = conj c * ip u v := by
  simp only [ip, map_smul, inner_smul_left]
@[simp] lemma ip_smul_right (c : ℂ) (u v : Sw) : ip u (c • v) = c * ip u v := by
  simp only [ip, map_smul, inner_smul_right]
@[simp] lemma ip_zero_right (u : Sw) : ip u 0 = 0 := by simp [ip]
lemma ip_conj (u v : Sw) : conj (ip u v) = ip v u := inner_conj_symm _ _

lemma Op_adj (a b c d : ℂ) (u v : Sw) :
    ip u (Op a b c d v) = ip (Op (conj b) (conj a) (-conj c) (-conj d) u) v := by
  have : ip u (SchwartzMap.smulLeftCLM ℂ (fun w : ℂ => a * w + b * conj w) v) =
      ip (SchwartzMap.smulLeftCLM ℂ (fun w : ℂ => conj b * w + conj a * conj w) u) v := by
    simp only [ip_eq, SchwartzMap.smulLeftCLM_apply_apply (lin_temperate _ _)]
    --> ⊢ ∫ (w : ℂ), (starRingEnd ℂ) (u w) * (a * w + b * (starRingEnd ℂ) w) • v w = ∫ (w : ℂ), (starRingEnd ℂ) (((starRingEnd ℂ) b * w + …) • u w) * v w
    congr 1; ext w; simp; /-> w : ℂ  ⊢ (starRingEnd ℂ) (u w) * ((a * w + b * (starRingEnd ℂ) w) * v w) = (b * (starRingEnd ℂ) w + a * w) * (starRingEnd ℂ) (u w) * v w -/ ring
  simp only [Op, add_apply, smul_apply, ip_add_left, ip_add_right, ip_smul_left, ip_smul_right, this,
    lineDerivOpCLM_apply, ip_deriv, map_neg, conj_conj]
  --> ⊢ ip ((SchwartzMap.smulLeftCLM ℂ fun w => (starRingEnd ℂ) b * w + (starRingEnd ℂ) a * (starRingEnd ℂ) w) u) v + c * -ip (∂_{1} u) v + d * -ip (∂_{I} u) v = ip ((SchwartzMap.smulLeftCLM ℂ fun w => (starRingEnd ℂ) b * w + (starRingEnd ℂ) a * (starRingEnd ℂ) w) u) v + -c * ip (∂_{1} u) v + -d * ip (∂_{I} u) v
  ring

lemma gauss_decay (k n : ℕ) : ∃ C, ∀ w : ℂ,
    ‖w‖ ^ k * ‖iteratedFDeriv ℝ n (fun w : ℂ => Real.exp (-(1 / 2) * ‖w‖ ^ 2)) w‖ ≤ C := by
  have ht : Function.HasTemperateGrowth (fun w : ℂ => -(1 / 2) * ‖w‖ ^ 2) :=
    (Function.HasTemperateGrowth.const _).mul (Function.hasTemperateGrowth_norm_sq ℂ)
  obtain ⟨l, C, hC, h⟩ := ht.norm_iteratedFDeriv_le_uniform n
  --> l : ℕ;  C : ℝ;  hC : 0 ≤ C
  --> h : ∀ N ≤ n, ∀ (x : ℂ), ‖iteratedFDeriv ℝ N (fun w => -(1 / 2) * ‖w‖ ^ 2) x‖ ≤ C * (1 + ‖x‖) ^ l
  refine ⟨n.factorial * (C + 1) ^ n * Real.exp (((k + l * n : ℕ) : ℝ) ^ 2 / 2), fun w => ?_⟩
  --> w : ℂ  ⊢ … ≤ ↑n.factorial * (C + 1) ^ n * Real.exp (↑(k + l * n) ^ 2 / 2)
  have h1 : 1 + ‖w‖ ≤ Real.exp ‖w‖ := by linarith [Real.add_one_le_exp ‖w‖]
  have h0 := norm_nonneg w
  --> h0 : 0 ≤ ‖w‖
  have h2 := norm_iteratedFDeriv_comp_le (g := Real.exp) (n := n) Real.contDiff_exp ht.1
    (by exact_mod_cast le_top) w (C := Real.exp (-(1 / 2) * ‖w‖ ^ 2))
    (D := (C + 1) * Real.exp ‖w‖ ^ l)
    (fun i _ => by
      --> i : ℕ;  x✝ : i ≤ n
      --> ⊢ ‖iteratedFDeriv ℝ i Real.exp (-(1 / 2) * ‖w‖ ^ 2)‖ ≤ Real.exp (-(1 / 2) * ‖w‖ ^ 2)
      rw [norm_iteratedFDeriv_eq_norm_iteratedDeriv, iteratedDeriv_eq_iterate, Real.iter_deriv_exp]
      --> ⊢ ‖Real.exp (-(1 / 2) * ‖w‖ ^ 2)‖ ≤ Real.exp (-(1 / 2) * ‖w‖ ^ 2)
      simp)
    (fun i hi hn => (h i hn w).trans (le_trans (by gcongr; /-> i : ℕ;  hi : 1 ≤ i;  hn : i ≤ n  ⊢ C ≤ C + 1 -/ linarith)
      (le_self_pow₀ (one_le_mul_of_one_le_of_one_le (by linarith) (one_le_pow₀ (by linarith)))
        (by omega))))
  --> h2 : ‖iteratedFDeriv ℝ n (Real.exp ∘ fun w => -(1 / 2) * ‖w‖ ^ 2) w‖ ≤ ↑n.factorial * Real.exp (-(1 / 2) * ‖w‖ ^ 2) * ((C + 1) * Real.exp ‖w‖ ^ l) ^ n
  calc _ ≤ Real.exp ‖w‖ ^ k * (n.factorial * Real.exp (-(1 / 2) * ‖w‖ ^ 2) *
        ((C + 1) * Real.exp ‖w‖ ^ l) ^ n) := by
        gcongr
        --> ⊢ ‖w‖ ≤ Real.exp ‖w‖
        · linarith
        --> ⊢ … ≤ … * ((C + 1) * Real.exp ‖w‖ ^ l) ^ n
        · exact h2
    _ = n.factorial * (C + 1) ^ n * Real.exp ((k + l * n : ℕ) * ‖w‖ + -(1 / 2) * ‖w‖ ^ 2) := by
        rw [Real.exp_add, Real.exp_nat_mul, mul_pow]; /-> ⊢ Real.exp ‖w‖ ^ k * (… * ((C + 1) ^ n * (Real.exp ‖w‖ ^ l) ^ n)) = ↑n.factorial * (C + 1) ^ n * (Real.exp ‖w‖ ^ (k + l * n) * Real.exp (-(1 / 2) * ‖w‖ ^ 2)) -/ ring
    _ ≤ _ := by
        gcongr
        --> ⊢ ↑(k + l * n) * ‖w‖ + -(1 / 2) * ‖w‖ ^ 2 ≤ ↑(k + l * n) ^ 2 / 2
        nlinarith [sq_nonneg (‖w‖ - (k + l * n : ℕ))]

def gauss : Sw := SchwartzMap.postcompCLM ofRealCLM
  (⟨fun w : ℂ => Real.exp (-(1 / 2) * ‖w‖ ^ 2),
    (contDiff_const.mul (contDiff_norm_sq ℝ)).exp, gauss_decay⟩ : SchwartzMap ℂ ℝ)

lemma gauss_apply (w : ℂ) : gauss w = (Real.exp (-(1 / 2) * ‖w‖ ^ 2) : ℝ) := rfl

lemma gauss_fderiv (w h : ℂ) :
    fderiv ℝ gauss w h = -(conj w * h + w * conj h) / 2 * gauss w := by
  have h1 : HasFDerivAt gauss _ w := ofRealCLM.hasFDerivAt.comp w
    (((hasFDerivAt_id w).norm_sq.const_mul (-(1 / 2))).exp)
  --> h1 : HasFDerivAt (⇑gauss) (ofRealCLM ∘SL (Real.exp (-(1 / 2) * ‖id w‖ ^ 2) • -(1 / 2) • 2 • (innerSL ℝ) (id w) ∘SL ContinuousLinearMap.id ℝ ℂ)) w
  rw [h1.fderiv, gauss_apply]
  --> ⊢ (ofRealCLM ∘SL (Real.exp (-(1 / 2) * ‖id w‖ ^ 2) • -(1 / 2) • 2 • (innerSL ℝ) (id w) ∘SL ContinuousLinearMap.id ℝ ℂ)) h = … * ↑(Real.exp (-(1 / 2) * ‖w‖ ^ 2))
  simp only [id]
  --> ⊢ (ofRealCLM ∘SL (Real.exp (-(1 / 2) * ‖w‖ ^ 2) • -(1 / 2) • 2 • (innerSL ℝ) w ∘SL ContinuousLinearMap.id ℝ ℂ)) h = …
  generalize Real.exp _ = g
  --> g : ℝ  ⊢ (ofRealCLM ∘SL (g • …)) h = … * ↑g
  apply Complex.ext <;> simp <;> ring_nf
  --> ⊢ True ∨ g = 0
  simp

def Aa := Op 0 (1 / 2) (1 / 2) (-I / 2)
def Ad := Op (1 / 2) 0 (-1 / 2) (-I / 2)
def Ba := Op (1 / 2) 0 (1 / 2) (I / 2)
def Bd := Op 0 (1 / 2) (-1 / 2) (I / 2)

lemma Aa_Ad (u : Sw) : Aa (Ad u) = Ad (Aa u) + u := by
  rw [Aa, Ad, Op_comm]; congr 1; convert one_smul ℂ u; ring_nf; /-> ⊢ 1 / 2 + I ^ 2 * (-1 / 2) = 1 -/ norm_num
lemma Ba_Bd (u : Sw) : Ba (Bd u) = Bd (Ba u) + u := by
  rw [Ba, Bd, Op_comm]; congr 1; convert one_smul ℂ u; ring_nf; norm_num
lemma Aa_Bd (u : Sw) : Aa (Bd u) = Bd (Aa u) := by
  rw [Aa, Bd, Op_comm, add_eq_left]; convert zero_smul ℂ u; ring_nf; /-> ⊢ 1 / 2 + I ^ 2 * (1 / 2) = 0 -/ norm_num
lemma Ba_Ad (u : Sw) : Ba (Ad u) = Ad (Ba u) := by
  rw [Ba, Ad, Op_comm, add_eq_left]; convert zero_smul ℂ u; ring_nf; norm_num
lemma Bd_Ad (u : Sw) : Bd (Ad u) = Ad (Bd u) := by
  rw [Bd, Ad, Op_comm, add_eq_left]; convert zero_smul ℂ u; /-> ⊢ -1 / 2 * (1 / 2 + 0) + I / 2 * (1 / 2 - 0) * I - -1 / 2 * (0 + 1 / 2) - -I / 2 * (0 - 1 / 2) * I = 0 -/ ring_nf

lemma Aa_adj (u v : Sw) : ip u (Aa v) = ip (Ad u) v := by
  rw [Aa, Ad, Op_adj]; /-> ⊢ ip ((Op ((starRingEnd ℂ) (1 / 2)) ((starRingEnd ℂ) 0) (-(starRingEnd ℂ) (1 / 2)) (-(starRingEnd ℂ) (-I / 2))) u) v = ip ((Op (1 / 2) 0 (-1 / 2) (-I / 2)) u) v -/ simp [map_ofNat, neg_div]
lemma Ba_adj (u v : Sw) : ip u (Ba v) = ip (Bd u) v := by
  rw [Ba, Bd, Op_adj]; /-> ⊢ ip ((Op ((starRingEnd ℂ) 0) ((starRingEnd ℂ) (1 / 2)) (-(starRingEnd ℂ) (1 / 2)) (-(starRingEnd ℂ) (I / 2))) u) v = ip ((Op 0 (1 / 2) (-1 / 2) (I / 2)) u) v -/ simp [map_ofNat, neg_div]
lemma Ad_adj (u v : Sw) : ip u (Ad v) = ip (Aa u) v := by
  rw [← ip_conj, ← Aa_adj, ip_conj]
lemma Bd_adj (u v : Sw) : ip u (Bd v) = ip (Ba u) v := by
  rw [← ip_conj, ← Ba_adj, ip_conj]

lemma Aa_gauss : Aa gauss = 0 := by
  ext w; simp [Aa, Op_apply, gauss_fderiv]; ring_nf; /-> w : ℂ  ⊢ (starRingEnd ℂ) w * gauss w * (1 / 4) + (starRingEnd ℂ) w * gauss w * I ^ 2 * (1 / 4) + gauss w * w * (-1 / 4) + gauss w * w * I ^ 2 * (-1 / 4) = 0 -/ simp
lemma Ba_gauss : Ba gauss = 0 := by
  ext w; simp [Ba, Op_apply, gauss_fderiv]; ring_nf; /-> w : ℂ  ⊢ w * gauss w * (1 / 4) + w * gauss w * I ^ 2 * (1 / 4) + gauss w * (starRingEnd ℂ) w * (-1 / 4) + gauss w * (starRingEnd ℂ) w * I ^ 2 * (-1 / 4) = 0 -/ simp

def rt (n : ℕ) : ℂ := (√(n : ℝ) : ℝ)
@[simp] lemma rt_zero : rt 0 = 0 := by simp [rt]
@[simp] lemma rt_conj (n : ℕ) : conj (rt n) = rt n := conj_ofReal _
lemma rt_mul (n : ℕ) : rt n * rt n = n := by
  rw [rt, ← ofReal_mul, Real.mul_self_sqrt n.cast_nonneg]; /-> ⊢ ↑↑n = ↑n -/ rfl
@[simp] lemma rt_ne (n : ℕ) : rt (n + 1) ≠ 0 := by
  rw [rt, ofReal_ne_zero]; /-> ⊢ √↑(n + 1) ≠ 0 -/ positivity

/-- The Sturmian with `2 l = p + q` and `2 m = p - q`. -/
def st : ℕ → ℕ → Sw
  | 0, 0 => ((‖toL gauss‖ : ℂ)⁻¹) • gauss
  | 0, q + 1 => (rt (q + 1))⁻¹ • Bd (st 0 q)
  | p + 1, q => (rt (p + 1))⁻¹ • Ad (st p q)

lemma Ad_st (p q : ℕ) : Ad (st p q) = rt (p + 1) • st (p + 1) q := by
  simp [st]

lemma Bd_st (p q : ℕ) : Bd (st p q) = rt (q + 1) • st p (q + 1) := by
  induction p with
  --> ⊢ Bd (st 0 q) = rt (q + 1) • st 0 (q + 1)
  | zero => simp [st]
  --> ih : Bd (st p q) = rt (q + 1) • st p (q + 1)  ⊢ Bd (st (p + 1) q) = rt (q + 1) • st (p + 1) (q + 1)
  | succ p ih => rw [st, st, map_smul, Bd_Ad, ih, map_smul, smul_comm]

lemma lower_aux (A D : Sw →L[ℂ] Sw) (f : ℕ → Sw) (h : ∀ u, A (D u) = D (A u) + u)
    (h0 : A (f 0) = 0) (hD : ∀ n, D (f n) = rt (n + 1) • f (n + 1)) (n : ℕ) :
    A (f n) = rt n • f (n - 1) := by
  induction n with
  --> ⊢ A (f 0) = rt 0 • f (0 - 1)
  | zero => simpa
  | succ n ih =>
    --> ih : A (f n) = rt n • f (n - 1)  ⊢ A (f (n + 1)) = rt (n + 1) • f (n + 1 - 1)
    have : D (A (f n)) = (n : ℂ) • f n := by
      rw [ih, map_smul, hD]
      --> ⊢ rt n • rt (n - 1 + 1) • f (n - 1 + 1) = ↑n • f n
      cases n with
      --> ih : A (f 0) = rt 0 • f (0 - 1)  ⊢ rt 0 • rt (0 - 1 + 1) • f (0 - 1 + 1) = ↑0 • f 0
      | zero => simp
      --> ih : A (f (n + 1)) = rt (n + 1) • f (n + 1 - 1)
      --> ⊢ rt (n + 1) • rt (n + 1 - 1 + 1) • f (n + 1 - 1 + 1) = ↑(n + 1) • f (n + 1)
      | succ n => rw [Nat.add_sub_cancel, smul_smul, rt_mul]
    apply smul_right_injective Sw (rt_ne n)
    --> ⊢ (fun x => rt (n + 1) • x) (A (f (n + 1))) = (fun x => rt (n + 1) • x) (rt (n + 1) • f (n + 1 - 1))
    simp only
    --> ⊢ rt (n + 1) • A (f (n + 1)) = rt (n + 1) • rt (n + 1) • f (n + 1 - 1)
    rw [← map_smul, ← hD, h, this, smul_smul, rt_mul]
    --> ⊢ ↑n • f n + f n = ↑(n + 1) • f (n + 1 - 1)
    simp [add_smul]

lemma Aa_st (p q : ℕ) : Aa (st p q) = rt p • st (p - 1) q := by
  refine lower_aux Aa Ad (st · q) Aa_Ad ?_ (Ad_st · q) p
  --> ⊢ Aa (st 0 q) = 0
  induction q with
  --> ⊢ Aa (st 0 0) = 0
  | zero => rw [st, map_smul, Aa_gauss, smul_zero]
  --> ih : Aa (st 0 q) = 0  ⊢ Aa (st 0 (q + 1)) = 0
  | succ q ih => simp [st, Aa_Bd, ih]

lemma Ba_st (p q : ℕ) : Ba (st p q) = rt q • st p (q - 1) := by
  refine lower_aux Ba Bd (st p) Ba_Bd ?_ (Bd_st p) q
  --> ⊢ Ba (st p 0) = 0
  induction p with
  --> ⊢ Ba (st 0 0) = 0
  | zero => rw [st, map_smul, Ba_gauss, smul_zero]
  --> ih : Ba (st q 0) = 0  ⊢ Ba (st (q + 1) 0) = 0
  | succ q ih => simp [st, Ba_Ad, ih]

/-- The Sturmian coefficients of `u`. -/
def co (u : Sw) (p q : ℕ) : ℂ := ip (st p q) u

lemma co_Aa (u : Sw) (p q : ℕ) : co (Aa u) p q = rt (p + 1) * co u (p + 1) q := by
  simp [co, Aa_adj, Ad_st]
lemma co_Ba (u : Sw) (p q : ℕ) : co (Ba u) p q = rt (q + 1) * co u p (q + 1) := by
  simp [co, Ba_adj, Bd_st]
lemma co_Ad (u : Sw) (p q : ℕ) : co (Ad u) p q = rt p * co u (p - 1) q := by
  simp [co, Ad_adj, Aa_st]
lemma co_Bd (u : Sw) (p q : ℕ) : co (Bd u) p q = rt q * co u p (q - 1) := by
  simp [co, Bd_adj, Ba_st]
lemma co_smul (c : ℂ) (u : Sw) (p q : ℕ) : co (c • u) p q = c * co u p q := by simp [co]

lemma co_st00 (p q : ℕ) : co (st 0 0) p q = if p = 0 ∧ q = 0 then 1 else 0 := by
  rcases p with _ | p
  --> ⊢ co (st 0 0) 0 q = if 0 = 0 ∧ q = 0 then 1 else 0
  · rcases q with _ | q
    --> ⊢ co (st 0 0) 0 0 = if 0 = 0 ∧ 0 = 0 then 1 else 0
    · have : toL gauss ≠ 0 := fun h => by
        --> h : toL gauss = 0  ⊢ False
        have h1 : gauss = 0 := SchwartzMap.injective_toLp 2 volume (h.trans toL.map_zero.symm)
        simpa [gauss_apply] using congr($h1 0)
      have h : ‖toL (st 0 0)‖ = 1 := by rw [st, map_smul]; /-> ⊢ ‖(↑‖toL gauss‖)⁻¹ • toL gauss‖ = 1 -/ exact norm_smul_inv_norm this
      simp [co, ip, h]
    --> ⊢ co (st 0 0) 0 (q + 1) = if 0 = 0 ∧ q + 1 = 0 then 1 else 0
    · have := co_Ba (st 0 0) 0 q
      --> this : co (Ba (st 0 0)) 0 q = rt (q + 1) * co (st 0 0) 0 (q + 1)
      rw [Ba_st, co_smul] at this
      --> this : rt 0 * co (st 0 (0 - 1)) 0 q = rt (q + 1) * co (st 0 0) 0 (q + 1)
      simpa using this
  --> ⊢ co (st 0 0) (p + 1) q = if p + 1 = 0 ∧ q = 0 then 1 else 0
  · have := co_Aa (st 0 0) p q
    --> this : co (Aa (st 0 0)) p q = rt (p + 1) * co (st 0 0) (p + 1) q
    rw [Aa_st, co_smul] at this
    --> this : rt 0 * co (st (0 - 1) 0) p q = rt (p + 1) * co (st 0 0) (p + 1) q
    simpa using this

lemma co_st (i j p q : ℕ) : co (st i j) p q = if p = i ∧ q = j then 1 else 0 := by
  induction i generalizing p q with
  | zero =>
    --> ⊢ co (st 0 j) p q = if p = 0 ∧ q = j then 1 else 0
    induction j generalizing p q with
    --> ⊢ co (st 0 0) p q = if p = 0 ∧ q = 0 then 1 else 0
    | zero => exact co_st00 p q
    | succ j ih =>
      --> ih : ∀ (p q : ℕ), co (st 0 j) p q = if p = 0 ∧ q = j then 1 else 0
      --> ⊢ co (st 0 (j + 1)) p q = if p = 0 ∧ q = j + 1 then 1 else 0
      rw [st, co_smul, co_Bd, ih]
      --> ⊢ (rt (j + 1))⁻¹ * (rt q * if p = 0 ∧ q - 1 = j then 1 else 0) = if p = 0 ∧ q = j + 1 then 1 else 0
      rcases q with _ | q
      --> ⊢ (rt (j + 1))⁻¹ * (rt 0 * if p = 0 ∧ 0 - 1 = j then 1 else 0) = if p = 0 ∧ 0 = j + 1 then 1 else 0
      · simp
      --> ⊢ (rt (j + 1))⁻¹ * (rt (q + 1) * if p = 0 ∧ q + 1 - 1 = j then 1 else 0) = if p = 0 ∧ q + 1 = j + 1 then 1 else 0
      · by_cases h : q = j <;> simp [h]
  | succ i ih =>
    --> ih : ∀ (p q : ℕ), co (st i j) p q = if p = i ∧ q = j then 1 else 0
    --> ⊢ co (st (i + 1) j) p q = if p = i + 1 ∧ q = j then 1 else 0
    rw [st, co_smul, co_Ad, ih]
    --> ⊢ (rt (i + 1))⁻¹ * (rt p * if p - 1 = i ∧ q = j then 1 else 0) = if p = i + 1 ∧ q = j then 1 else 0
    rcases p with _ | p
    --> ⊢ (rt (i + 1))⁻¹ * (rt 0 * if 0 - 1 = i ∧ q = j then 1 else 0) = if 0 = i + 1 ∧ q = j then 1 else 0
    · simp
    --> ⊢ (rt (i + 1))⁻¹ * (rt (p + 1) * if p + 1 - 1 = i ∧ q = j then 1 else 0) = if p + 1 = i + 1 ∧ q = j then 1 else 0
    · by_cases h : p = i <;> simp [h]

lemma st_orthonormal : Orthonormal ℂ fun i : ℕ × ℕ => toL (st i.1 i.2) := by
  rw [orthonormal_iff_ite]
  --> ⊢ ∀ (i j : ℕ × ℕ), inner ℂ (toL (st i.1 i.2)) (toL (st j.1 j.2)) = if i = j then 1 else 0
  intro i j
  --> i j : ℕ × ℕ
  simpa only [Prod.ext_iff, co, ip] using co_st j.1 j.2 i.1 i.2

def stSpan : Submodule ℂ Sw := Submodule.span ℂ (Set.range fun i : ℕ × ℕ => st i.1 i.2)

lemma st_mem (p q : ℕ) : st p q ∈ stSpan := Submodule.subset_span ⟨(p, q), rfl⟩

lemma pow_mem (a b : ℂ) (n : ℕ) : ∃ u ∈ stSpan, ∀ w, u w = (a * w + b * conj w) ^ n * st 0 0 w := by
  induction n with
  --> ⊢ ∃ u ∈ stSpan, ∀ (w : ℂ), u w = (a * w + b * (starRingEnd ℂ) w) ^ 0 * (st 0 0) w
  | zero => exact ⟨_, st_mem 0 0, by simp⟩
  | succ n ih =>
    --> ih : ∃ u ∈ stSpan, ∀ (w : ℂ), u w = (a * w + b * (starRingEnd ℂ) w) ^ n * (st 0 0) w
    --> ⊢ ∃ u ∈ stSpan, ∀ (w : ℂ), u w = (a * w + b * (starRingEnd ℂ) w) ^ (n + 1) * (st 0 0) w
    obtain ⟨u, hu, h⟩ := ih
    --> u : Sw;  hu : u ∈ stSpan;  h : ∀ (w : ℂ), u w = (a * w + b * (starRingEnd ℂ) w) ^ n * (st 0 0) w
    refine ⟨(a • (Ad + Ba) + b • (Aa + Bd)) u, ?_, fun w => ?_⟩
    --> ⊢ (a • (Ad + Ba) + b • (Aa + Bd)) u ∈ stSpan
    · refine (Submodule.span_le (p := stSpan.comap (a • (Ad + Ba) + b • (Aa + Bd)).toLinearMap)).2 ?_ hu
      --> ⊢ (Set.range fun i => st i.1 i.2) ⊆ ↑(Submodule.comap (↑(a • (Ad + Ba) + b • (Aa + Bd))) stSpan)
      rintro _ ⟨i, rfl⟩
      --> i : ℕ × ℕ  ⊢ (fun i => st i.1 i.2) i ∈ ↑(Submodule.comap (↑(a • (Ad + Ba) + b • (Aa + Bd))) stSpan)
      change a • (Ad _ + Ba _) + b • (Aa _ + Bd _) ∈ stSpan
      --> ⊢ a • (Ad ((fun i => st i.1 i.2) i) + Ba ((fun i => st i.1 i.2) i)) + b • (Aa ((fun i => st i.1 i.2) i) + Bd ((fun i => st i.1 i.2) i)) ∈ stSpan
      simp only [Ad_st, Aa_st, Ba_st, Bd_st]
      --> ⊢ a • (rt (i.1 + 1) • st (i.1 + 1) i.2 + rt i.2 • st i.1 (i.2 - 1)) + b • (rt i.1 • st (i.1 - 1) i.2 + rt (i.2 + 1) • st i.1 (i.2 + 1)) ∈ stSpan
      repeat' first | exact st_mem _ _ | apply Submodule.add_mem | apply Submodule.smul_mem
    --> w : ℂ
    --> ⊢ ((a • (Ad + Ba) + b • (Aa + Bd)) u) w = (a * w + b * (starRingEnd ℂ) w) ^ (n + 1) * (st 0 0) w
    · simp only [add_apply, smul_apply, smul_eq_mul, Aa, Ad, Ba, Bd, Op_apply, h w]
      ring

lemma fourier_unique (f : ℂ → ℂ) (hf : Integrable f) (h : ∀ ξ, 𝓕 f ξ = 0) : ∀ᵐ w, f w = 0 := by
  refine ae_eq_zero_of_integral_contDiff_smul_eq_zero hf.locallyIntegrable fun g hg hc => ?_
  --> g : ℂ → ℝ;  hg : ContDiff ℝ (↑⊤) g;  hc : HasCompactSupport g  ⊢ ∫ (x : ℂ), g x • f x = 0
  let G : Sw := SchwartzMap.postcompCLM ofRealCLM (hc.toSchwartzMap hg)
  have h1 := VectorFourier.integral_fourierIntegral_smul_eq_flip (L := innerₗ ℂ)
    Real.continuous_fourierChar continuous_inner hf ((𝓕⁻ G).integrable (μ := volume))
  --> h1 : ∫ (ξ : ℂ), VectorFourier.fourierIntegral 𝐞 volume (innerₗ ℂ) f ξ • (𝓕⁻ G) ξ ∂volume = ∫ (x : ℂ), f x • VectorFourier.fourierIntegral 𝐞 volume (innerₗ ℂ).flip (⇑(𝓕⁻ G)) x ∂volume
  rw [flip_innerₗ] at h1
  --> h1 : … = ∫ (x : ℂ), f x • VectorFourier.fourierIntegral 𝐞 volume (innerₗ ℂ) (⇑(𝓕⁻ G)) x ∂volume
  change ∫ ξ, 𝓕 f ξ • (𝓕⁻ G) ξ = ∫ x, f x • (𝓕 (𝓕⁻ G) : Sw) x at h1
  simp only [h, zero_smul, integral_zero, fourier_fourierInv_eq] at h1
  --> h1 : 0 = ∫ (x : ℂ), f x • G x
  rw [h1]
  --> ⊢ ∫ (x : ℂ), g x • f x = ∫ (x : ℂ), f x • G x
  congr 1; ext w
  --> w : ℂ  ⊢ g w • f w = f w • G w
  exact mul_comm (g w : ℂ) (f w)

lemma st_complete : (Submodule.span ℂ (Set.range fun i : ℕ × ℕ => toL (st i.1 i.2)))ᗮ = ⊥ := by
  rw [Submodule.eq_bot_iff]
  --> ⊢ ∀ x ∈ (Submodule.span ℂ (Set.range fun i => toL (st i.1 i.2)))ᗮ, x = 0
  intro f hf
  --> f : ↥(Lp ℂ 2 volume);  hf : f ∈ (Submodule.span ℂ (Set.range fun i => toL (st i.1 i.2)))ᗮ  ⊢ f = 0
  have h0 : ∀ u ∈ stSpan, ∫ w, u w * conj (f w) = 0 := fun u hu => by
    --> u : Sw;  hu : u ∈ stSpan  ⊢ ∫ (w : ℂ), u w * (starRingEnd ℂ) (↑↑f w) = 0
    have : toL u ∈ Submodule.span ℂ (Set.range fun i : ℕ × ℕ => toL (st i.1 i.2)) := by
      refine (Submodule.span_le (p := Submodule.comap toL.toLinearMap
        (Submodule.span ℂ (Set.range fun i : ℕ × ℕ => toL (st i.1 i.2))))).2 ?_ hu
      --> ⊢ (Set.range fun i => st i.1 i.2) ⊆ ↑(Submodule.comap (↑toL) (Submodule.span ℂ …))
      rintro _ ⟨i, rfl⟩
      --> i : ℕ × ℕ
      --> ⊢ (fun i => st i.1 i.2) i ∈ ↑(Submodule.comap (↑toL) (Submodule.span ℂ (Set.range fun i => toL (st i.1 i.2))))
      exact Submodule.subset_span ⟨i, rfl⟩
    rw [← Submodule.inner_left_of_mem_orthogonal this hf, L2.inner_def]
    --> ⊢ ∫ (w : ℂ), u w * (starRingEnd ℂ) (↑↑f w) = ∫ (a : ℂ), inner ℂ (↑↑f a) (↑↑(toL u) a)
    refine integral_congr_ae ((u.coeFn_toLp 2 volume).mono fun w hw => ?_)
    --> w : ℂ;  hw : ↑↑(SchwartzMap.toLp u 2 volume) w = u w
    --> ⊢ (fun w => u w * (starRingEnd ℂ) (↑↑f w)) w = (fun a => inner ℂ (↑↑f a) (↑↑(toL u) a)) w
    simp [toL, hw]
  obtain ⟨c, hc, hG⟩ : ∃ c : ℂ, c ≠ 0 ∧ ∀ w, st 0 0 w = c * gauss w := by
    refine ⟨(‖toL gauss‖ : ℂ)⁻¹, fun h => ?_, fun w => by rw [st]; /-> w : ℂ  ⊢ ((↑‖toL gauss‖)⁻¹ • gauss) w = (↑‖toL gauss‖)⁻¹ * gauss w -/ rfl⟩
    --> h : (↑‖toL gauss‖)⁻¹ = 0  ⊢ False
    have := co_st00 0 0
    --> this : co (st 0 0) 0 0 = if 0 = 0 ∧ 0 = 0 then 1 else 0
    rw [st, co_smul, h] at this
    --> this : 0 * co gauss 0 0 = if 0 = 0 ∧ 0 = 0 then 1 else 0
    simp at this
  have hm : AEStronglyMeasurable (fun w => conj (f w)) volume :=
    continuous_conj.comp_aestronglyMeasurable (Lp.aestronglyMeasurable f)
  have hi (k : ℝ) : Integrable fun w : ℂ => Real.exp (k * ‖w‖) * ‖gauss w * conj (f w)‖ := by
    refine ((gauss.integrable.norm.const_mul (Real.exp (2 * k ^ 2))).add
      ((Lp.memLp f).integrable_norm_pow (p := 2) two_ne_zero)).mono' (by fun_prop) (.of_forall fun w => ?_)
    --> w : ℂ  ⊢ ‖…‖ ≤ ((fun x => Real.exp (2 * k ^ 2) * ‖gauss x‖) + fun x => ‖↑↑f x‖ ^ 2) w
    have : (Real.exp (k * ‖w‖) * ‖gauss w‖) ^ 2 ≤ Real.exp (2 * k ^ 2) * ‖gauss w‖ := by
      rw [gauss_apply, norm_real, Real.norm_eq_abs, Real.abs_exp, sq]
      --> ⊢ Real.exp (k * ‖w‖) * Real.exp (-(1 / 2) * ‖w‖ ^ 2) * (Real.exp (k * ‖w‖) * Real.exp (-(1 / 2) * ‖w‖ ^ 2)) ≤ Real.exp (2 * k ^ 2) * Real.exp (-(1 / 2) * ‖w‖ ^ 2)
      simp only [← Real.exp_add, Real.exp_le_exp]
      --> ⊢ k * ‖w‖ + -(1 / 2) * ‖w‖ ^ 2 + (k * ‖w‖ + -(1 / 2) * ‖w‖ ^ 2) ≤ 2 * k ^ 2 + -(1 / 2) * ‖w‖ ^ 2
      nlinarith [sq_nonneg (‖w‖ - 2 * k)]
    rw [Real.norm_of_nonneg (by positivity)]
    --> ⊢ Real.exp (k * ‖w‖) * ‖gauss w * (starRingEnd ℂ) (↑↑f w)‖ ≤ ((fun x => Real.exp (2 * k ^ 2) * ‖gauss x‖) + fun x => ‖↑↑f x‖ ^ 2) w
    simp only [norm_mul, norm_conj, Pi.add_apply]
    --> ⊢ Real.exp (k * ‖w‖) * (‖gauss w‖ * ‖↑↑f w‖) ≤ Real.exp (2 * k ^ 2) * ‖gauss w‖ + ‖↑↑f w‖ ^ 2
    nlinarith [sq_nonneg (Real.exp (k * ‖w‖) * ‖gauss w‖ - ‖f w‖ / 2), sq_nonneg ‖f w‖]
  have h1 (a b : ℂ) : ∫ w, cexp (a * w + b * conj w) * (gauss w * conj (f w)) = 0 := by
    have hs (w : ℂ) := (NormedSpace.expSeries_div_hasSum_exp ((‖a‖ + ‖b‖) * ‖w‖)).mul_right
      ‖gauss w * conj (f w)‖
    --> hs : ∀ (w : ℂ), HasSum (fun i => ((‖a‖ + ‖b‖) * ‖w‖) ^ i / ↑i.factorial * ‖gauss w * (starRingEnd ℂ) (↑↑f w)‖) (NormedSpace.exp ((‖a‖ + ‖b‖) * ‖w‖) * ‖gauss w * (starRingEnd ℂ) (↑↑f w)‖)
    rw [← Real.exp_eq_exp_ℝ] at hs
    --> hs : ∀ (w : ℂ), HasSum … (Real.exp ((‖a‖ + ‖b‖) * ‖w‖) * ‖gauss w * (starRingEnd ℂ) (↑↑f w)‖)
    have := hasSum_integral_of_dominated_convergence (μ := volume)
      (F := fun (n : ℕ) (w : ℂ) => (a * w + b * conj w) ^ n / n.factorial * (gauss w * conj (f w)))
      (f := fun w => cexp (a * w + b * conj w) * (gauss w * conj (f w)))
      (fun n w => ((‖a‖ + ‖b‖) * ‖w‖) ^ n / n.factorial * ‖gauss w * conj (f w)‖)
      (fun n => by fun_prop)
      (fun n => .of_forall fun w => by
        --> n : ℕ;  w : ℂ
        --> ⊢ ‖(a * w + b * (starRingEnd ℂ) w) ^ n / ↑n.factorial * (gauss w * (starRingEnd ℂ) (↑↑f w))‖ ≤ ((‖a‖ + ‖b‖) * ‖w‖) ^ n / ↑n.factorial * ‖gauss w * (starRingEnd ℂ) (↑↑f w)‖
        rw [norm_mul, norm_div, norm_pow, Complex.norm_natCast]
        --> ⊢ ‖a * w + b * (starRingEnd ℂ) w‖ ^ n / ↑n.factorial * ‖gauss w * (starRingEnd ℂ) (↑↑f w)‖ ≤ …
        gcongr
        --> ⊢ ‖a * w + b * (starRingEnd ℂ) w‖ ≤ (‖a‖ + ‖b‖) * ‖w‖
        exact (norm_add_le _ _).trans (by simp [add_mul]))
      (.of_forall fun w => (hs w).summable)
      (by simpa only [(hs _).tsum_eq] using hi _)
      (.of_forall fun w => by
        --> w : ℂ
        --> ⊢ HasSum (fun n => (a * w + b * (starRingEnd ℂ) w) ^ n / ↑n.factorial * (gauss w * (starRingEnd ℂ) (↑↑f w))) (… * (gauss w * (starRingEnd ℂ) (↑↑f w)))
        rw [Complex.exp_eq_exp_ℂ]
        --> ⊢ HasSum … (NormedSpace.exp (a * w + b * (starRingEnd ℂ) w) * (gauss w * (starRingEnd ℂ) (↑↑f w)))
        exact (NormedSpace.expSeries_div_hasSum_exp (a * w + b * conj w)).mul_right _)
    --> this : HasSum (fun n => ∫ (a_1 : ℂ), (a * a_1 + b * (starRingEnd ℂ) a_1) ^ n / ↑n.factorial * (gauss a_1 * (starRingEnd ℂ) (↑↑f a_1))) (∫ (a_1 : ℂ), cexp (a * a_1 + b * (starRingEnd ℂ) a_1) * (gauss a_1 * (starRingEnd ℂ) (↑↑f a_1)))
    refine this.unique ?_
    --> ⊢ HasSum (fun n => ∫ (a_1 : ℂ), (a * a_1 + b * (starRingEnd ℂ) a_1) ^ n / ↑n.factorial * (gauss a_1 * (starRingEnd ℂ) (↑↑f a_1))) 0
    convert hasSum_zero with n
    --> n : ℕ
    --> ⊢ ∫ (a_1 : ℂ), (a * a_1 + b * (starRingEnd ℂ) a_1) ^ n / ↑n.factorial * (gauss a_1 * (starRingEnd ℂ) (↑↑f a_1)) = 0
    obtain ⟨u, hu, h⟩ := pow_mem a b n
    --> u : Sw;  hu : u ∈ stSpan;  h : ∀ (w : ℂ), u w = (a * w + b * (starRingEnd ℂ) w) ^ n * (st 0 0) w
    rw [← mul_zero (c⁻¹ / n.factorial), ← h0 u hu, ← integral_const_mul]
    --> ⊢ … = ∫ (a : ℂ), c⁻¹ / ↑n.factorial * (u a * (starRingEnd ℂ) (↑↑f a))
    congr 1; ext w
    --> w : ℂ
    --> ⊢ (a * w + b * (starRingEnd ℂ) w) ^ n / ↑n.factorial * (gauss w * (starRingEnd ℂ) (↑↑f w)) = c⁻¹ / ↑n.factorial * (u w * (starRingEnd ℂ) (↑↑f w))
    rw [h, hG]; /-> ⊢ … = c⁻¹ / ↑n.factorial * ((a * w + b * (starRingEnd ℂ) w) ^ n * (c * gauss w) * (starRingEnd ℂ) (↑↑f w)) -/ field_simp
  have h2 := fourier_unique (fun w => gauss w * conj (f w))
    ((integrable_norm_iff (by fun_prop)).1 (by simpa using hi 0)) fun ξ => by
      --> ξ : ℂ  ⊢ 𝓕 (fun w => gauss w * (starRingEnd ℂ) (↑↑f w)) ξ = 0
      rw [Real.fourier_eq', ← h1 (-Real.pi * I * conj ξ) (-Real.pi * I * ξ)]
      --> ⊢ ∫ (v : ℂ), cexp (↑(-2 * Real.pi * inner ℝ v ξ) * I) • (gauss v * (starRingEnd ℂ) (↑↑f v)) = ∫ (w : ℂ), cexp (-↑Real.pi * I * (starRingEnd ℂ) ξ * w + -↑Real.pi * I * ξ * (starRingEnd ℂ) w) * (gauss w * (starRingEnd ℂ) (↑↑f w))
      congr 1; ext w
      --> w : ℂ  ⊢ cexp (↑(-2 * Real.pi * inner ℝ w ξ) * I) • (gauss w * (starRingEnd ℂ) (↑↑f w)) = …
      rw [smul_eq_mul]; congr 2
      --> ⊢ ↑(-2 * Real.pi * inner ℝ w ξ) * I = … + …
      apply Complex.ext <;> simp <;> ring
  --> h2 : ∀ᵐ (w : ℂ), gauss w * (starRingEnd ℂ) (↑↑f w) = 0
  rw [Lp.eq_zero_iff_ae_eq_zero]
  --> ⊢ ↑↑f =ᵐ[volume] 0
  filter_upwards [h2] with w hw
  --> w : ℂ;  hw : gauss w * (starRingEnd ℂ) (↑↑f w) = 0  ⊢ ↑↑f w = 0 w
  simpa [gauss_apply] using hw

/-- Parseval's identity for the Sturmians. -/
lemma parseval (u v : Sw) :
    HasSum (fun i : ℕ × ℕ => conj (co u i.1 i.2) * co v i.1 i.2) (ip u v) := by
  simpa [co, ip] using
    (HilbertBasis.mkOfOrthogonalEqBot st_orthonormal st_complete).hasSum_inner_mul_inner (toL u) (toL v)

end BS
end

/-! ## 2. The Birman–Schwinger principle

With `E = -λ²/2` and `V = 1/r`, `Q` is the quadratic form of `2 (K⁻¹ - 1)` in Levi-Civita coordinates, where
`K = V^(1/2) (T - E)⁻¹ V^(1/2)` is the Birman–Schwinger operator. We prove that `H ≥ E` exactly if `K⁻¹ ≥ 1`. -/

noncomputable section
namespace BS
open Complex ComplexConjugate Filter Topology

/-- Split everything into real and imaginary parts. -/
macro "re_im" : tactic => `(tactic| simp only [Complex.sq_norm, normSq_apply, mul_re, mul_im, add_re, add_im,
  sub_re, sub_im, neg_re, neg_im, conj_re, conj_im, I_re, I_im, one_re, one_im, zero_re, zero_im, ofReal_re,
  ofReal_im, div_ofNat_re, div_ofNat_im, re_ofNat, im_ofNat, natCast_re, natCast_im])

def qd (α L : ℝ) (u v : ℂ → ℂ) (w : ℂ) : ℝ :=
  L / 2 * (‖fderiv ℝ u w 1‖ ^ 2 + ‖fderiv ℝ u w I‖ ^ 2 + ‖w * u w‖ ^ 2 +
    ‖fderiv ℝ v w 1‖ ^ 2 + ‖fderiv ℝ v w I‖ ^ 2 + ‖w * v w‖ ^ 2) - 2 * (‖u w‖ ^ 2 + ‖v w‖ ^ 2) +
  α * (conj (w * u w) * (fderiv ℝ v w 1 - I * fderiv ℝ v w I) -
    w * conj (v w) * (fderiv ℝ u w 1 + I * fderiv ℝ u w I)).re

def Q (α L : ℝ) (u v : ℂ → ℂ) : ℝ := ∫ w, qd α L u v w

/-- `f` is integrable, and the series `s` sums to its integral. -/
def Par (f : ℂ → ℝ) (s : ℕ × ℕ → ℝ) : Prop := Integrable f ∧ HasSum s (∫ w, f w)

lemma Par.add {f g s t} (h : Par f s) (k : Par g t) : Par (fun w => f w + g w) fun i => s i + t i :=
  ⟨h.1.add k.1, integral_add h.1 k.1 ▸ h.2.add k.2⟩

lemma Par.mul {f s} (h : Par f s) (c : ℝ) : Par (fun w => c * f w) fun i => c * s i :=
  ⟨h.1.const_mul c, by rw [integral_const_mul]; /-> ⊢ HasSum (fun i => c * s i) (c * ∫ (a : ℂ), f a) -/ exact h.2.mul_left c⟩

lemma Par.congr {f g s t} (h : Par f s) (h1 : ∀ w, f w = g w) (h2 : ∀ i, s i = t i) : Par g t :=
  funext h1 ▸ funext h2 ▸ h

lemma par_mul (u v u' v' : Sw) (h : ip u v = ip u' v') :
    Par (fun w => (conj (u w) * v w).re) fun i => (conj (co u' i.1 i.2) * co v' i.1 i.2).re := by
  refine ⟨(ip_int u v).re, ?_⟩
  --> ⊢ HasSum (fun i => …) (∫ (w : ℂ), (fun w => ((starRingEnd ℂ) (u w) * v w).re) w)
  have := hasSum_re (parseval u' v')
  --> this : HasSum (fun x => ((starRingEnd ℂ) (co u' x.1 x.2) * co v' x.1 x.2).re) (ip u' v').re
  rw [← h, ip_eq] at this
  --> this : HasSum … (∫ (w : ℂ), (starRingEnd ℂ) (u w) * v w).re
  convert this
  --> ⊢ ∫ (w : ℂ), (fun w => ((starRingEnd ℂ) (u w) * v w).re) w = (∫ (w : ℂ), (starRingEnd ℂ) (u w) * v w).re
  exact integral_re (ip_int u v)

lemma par_sq (u : Sw) : Par (fun w => ‖u w‖ ^ 2) fun i => ‖co u i.1 i.2‖ ^ 2 := by
  refine (par_mul u u u u rfl).congr (fun _ => ?_) fun _ => ?_ <;>
    simp [Complex.sq_norm, normSq_apply]

lemma rt_sq (n : ℕ) (z : ℂ) : ‖rt n * z‖ ^ 2 = n * ‖z‖ ^ 2 := by
  simp [rt, mul_pow]

lemma par_num (u : Sw) : Par (fun w => (‖fderiv ℝ u w 1‖ ^ 2 + ‖fderiv ℝ u w I‖ ^ 2 + ‖w * u w‖ ^ 2) / 2)
    fun i => (i.1 + i.2 + 1) * ‖co u i.1 i.2‖ ^ 2 := by
  refine (((((par_mul _ _ _ _ (Aa_adj u (Ad u)).symm).add (par_mul _ _ _ _ (Ad_adj u (Aa u)).symm)).add
    (par_mul _ _ _ _ (Ba_adj u (Bd u)).symm)).add
    (par_mul _ _ _ _ (Bd_adj u (Ba u)).symm)).mul (1 / 2)).congr (fun w => ?_) fun ⟨p, q⟩ => ?_
  --> w : ℂ
  --> ⊢ 1 / 2 * (((starRingEnd ℂ) ((Ad u) w) * (Ad u) w).re + ((starRingEnd ℂ) ((Aa u) w) * (Aa u) w).re + ((starRingEnd ℂ) ((Bd u) w) * (Bd u) w).re + ((starRingEnd ℂ) ((Ba u) w) * (Ba u) w).re) = …
  · simp only [Aa, Ad, Ba, Bd, Op_apply]
    re_im
    ring
  --> x✝ : ℕ × ℕ;  p q : ℕ
  --> ⊢ 1 / 2 * (((starRingEnd ℂ) (co u (p, q).1 (p, q).2) * co (Aa (Ad u)) (p, q).1 (p, q).2).re + ((starRingEnd ℂ) (co u (p, q).1 (p, q).2) * co (Ad (Aa u)) (p, q).1 (p, q).2).re + ((starRingEnd ℂ) (co u (p, q).1 (p, q).2) * co (Ba (Bd u)) (p, q).1 (p, q).2).re + ((starRingEnd ℂ) (co u (p, q).1 (p, q).2) * co (Bd (Ba u)) (p, q).1 (p, q).2).re) = (↑(p, q).1 + ↑(p, q).2 + 1) * ‖co u (p, q).1 (p, q).2‖ ^ 2
  · have h1 : co (Ad (Aa u)) p q = p * co u p q := by
      cases p <;> simp [co_Ad, co_Aa, ← mul_assoc, rt_mul]
    have h2 : co (Bd (Ba u)) p q = q * co u p q := by
      cases q <;> simp [co_Bd, co_Ba, ← mul_assoc, rt_mul]
    have h3 : co (Aa (Ad u)) p q = (p + 1) * co u p q := by simp [co_Ad, co_Aa, ← mul_assoc, rt_mul]
    have h4 : co (Ba (Bd u)) p q = (q + 1) * co u p q := by simp [co_Bd, co_Ba, ← mul_assoc, rt_mul]
    simp [h1, h2, h3, h4, Complex.sq_norm, normSq_apply]
    ring

/-- The spin-orbit matrix element between Sturmians. -/
def hop (p : ℕ) : ℝ := √((p + 1) * (p + 2))

lemma hop_sq (p : ℕ) : hop p ^ 2 = (p + 1) * (p + 2) := Real.sq_sqrt (by positivity)

lemma rt_hop (p : ℕ) (z : ℂ) : rt (p + 1) * (rt (p + 1 + 1) * z) = hop p * z := by
  rw [hop, Real.sqrt_mul (by positivity)]
  --> ⊢ rt (p + 1) * (rt (p + 1 + 1) * z) = ↑(√(↑p + 1) * √(↑p + 2)) * z
  simp only [rt]; push_cast; /-> ⊢ ↑√(↑p + 1) * (↑√(↑p + 1 + 1) * z) = ↑√(↑p + 1) * ↑√(↑p + 2) * z -/ ring_nf

/-- One row of the matrix of `2 (K⁻¹ - 1)` in the Sturmian basis. -/
def row (α L : ℝ) (p q : ℕ) (x y : ℂ) : ℝ :=
  (L * (p + q + 1) - 2) * ‖x‖ ^ 2 + 2 * α * hop p * (conj x * y).re

lemma par_Q (α L : ℝ) (u v : Sw) : Par (qd α L u v) fun i =>
    row α L i.1 i.2 (co u i.1 i.2) (co v (i.1 + 2) i.2) +
    row (-α) L i.2 i.1 (co v i.1 i.2) (co u i.1 (i.2 + 2)) := by
  refine ((((((par_num u).add (par_num v)).mul L).add (((par_sq u).add (par_sq v)).mul (-2))).add
    ((par_mul _ _ _ _ (Aa_adj u (Aa v)).symm).mul (2 * α))).add
    ((par_mul _ _ _ _ (Ba_adj v (Ba u)).symm).mul (-2 * α))).congr (fun w => ?_) fun ⟨p, q⟩ => ?_
  --> w : ℂ
  --> ⊢ L * ((‖(fderiv ℝ (⇑u) w) 1‖ ^ 2 + ‖(fderiv ℝ (⇑u) w) I‖ ^ 2 + ‖w * u w‖ ^ 2) / 2 + (‖(fderiv ℝ (⇑v) w) 1‖ ^ 2 + ‖(fderiv ℝ (⇑v) w) I‖ ^ 2 + ‖w * v w‖ ^ 2) / 2) + -2 * (‖u w‖ ^ 2 + ‖v w‖ ^ 2) + 2 * α * ((starRingEnd ℂ) ((Ad u) w) * (Aa v) w).re + -2 * α * ((starRingEnd ℂ) ((Bd v) w) * (Ba u) w).re = qd α L (⇑u) (⇑v) w
  · simp only [qd, Aa, Ad, Ba, Bd, Op_apply]
    re_im
    ring
  --> x✝ : ℕ × ℕ;  p q : ℕ  ⊢ (long)
  · simp only [co_Aa, co_Ba, rt_hop, row]
    simp
    ring

def toSpace : ℂ ≃ₗᵢ[ℝ] Space := orthonormalBasisOneI.repr

lemma toSpace_eq (z : ℂ) :
    toSpace z = z.re • EuclideanSpace.single 0 1 + z.im • EuclideanSpace.single 1 1 := by
  ext i; /-> i : Fin 2  ⊢ (toSpace z).ofLp i = (z.re • EuclideanSpace.single 0 1 + z.im • EuclideanSpace.single 1 1).ofLp i -/ fin_cases i <;> simp [toSpace]

/-- The Levi-Civita map. -/
def LC (s : ℝ) (w : ℂ) : Space := toSpace (s * w ^ 2)

lemma LC_norm {s : ℝ} (hs : 0 < s) (w : ℂ) : ‖LC s w‖ = s * ‖w‖ ^ 2 := by
  simp [LC, hs.le]

lemma sq_deriv (s : ℝ) (w : ℂ) : HasDerivAt (fun w : ℂ => s * w ^ 2) (s * (2 * w)) w := by
  simpa using (hasDerivAt_pow 2 w).const_mul (s : ℂ)

lemma ae_lin (f : ℂ →ₗ[ℝ] ℝ) (z : ℂ) (h : f z ≠ 0) : ∀ᵐ w : ℂ, f w ≠ 0 :=
  measure_eq_zero_iff_ae_notMem.1 (Measure.addHaar_submodule volume (LinearMap.ker f)
    fun e => h (LinearMap.mem_ker.1 (e ▸ Submodule.mem_top)))

lemma LC_integral {s : ℝ} (hs : 0 < s) (F : Space → ℝ) (G : ℂ → ℝ) (hG : Integrable G)
    (h : ∀ w ≠ 0, G w = ‖w‖ ^ 2 * F (LC s w)) : ∫ r, F r = 2 * s ^ 2 * ∫ w, G w := by
  have hs' : (s : ℂ) ≠ 0 := by exact_mod_cast hs.ne'
  have hm (e : ℝ) : MeasurableSet {w : ℂ | 0 < e * w.re} := measurableSet_lt (by fun_prop) (by fun_prop)
  have key (e : ℝ) (he : e ≠ 0) : ∫ r, F r = 4 * s ^ 2 * ∫ w in {w : ℂ | 0 < e * w.re}, G w := by
    have h1 := integral_image_eq_integral_abs_det_fderiv_smul volume (hm e)
      (fun w _ => ((sq_deriv s w).hasFDerivAt.restrictScalars ℝ).hasFDerivWithinAt)
      (fun a (ha : 0 < e * a.re) b (hb : 0 < e * b.re) hab => by
        --> a : ℂ;  ha : 0 < e * a.re;  b : ℂ;  hb : 0 < e * b.re
        --> hab : (fun w => ↑s * w ^ 2) a = (fun w => ↑s * w ^ 2) b  ⊢ a = b
        rcases sq_eq_sq_iff_eq_or_eq_neg.1 (mul_left_cancel₀ hs' hab) with h | h
        --> h : a = b
        · exact h
        --> h : a = -b
        · rw [h, neg_re] at ha; linarith) (fun z => F (toSpace z))
    --> h1 : ∫ (x : ℂ) in (fun w => ↑s * w ^ 2) '' {w | 0 < e * w.re}, F (toSpace x) = ∫ (x : ℂ) in {w | 0 < e * w.re}, |(ContinuousLinearMap.restrictScalars ℝ (ContinuousLinearMap.toSpanSingleton ℂ (↑s * (2 * x)))).det| • F (toSpace (↑s * x ^ 2))
    rw [Measure.restrict_eq_self_of_ae_mem] at h1
    --> h1 : ∫ (x : ℂ), F (toSpace x) = …
    · rw [← toSpace.measurePreserving.integral_comp toSpace.toHomeomorph.measurableEmbedding, h1,
        ← integral_const_mul]
      --> ⊢ ∫ (x : ℂ) in {w | 0 < e * w.re}, |(ContinuousLinearMap.restrictScalars ℝ (ContinuousLinearMap.toSpanSingleton ℂ (↑s * (2 * x)))).det| • F (toSpace (↑s * x ^ 2)) = ∫ (a : ℂ) in {w | 0 < e * w.re}, 4 * s ^ 2 * G a
      refine setIntegral_congr_fun (hm e) fun w (hw : 0 < e * w.re) => ?_
      --> w : ℂ;  hw : 0 < e * w.re
      --> ⊢ |(ContinuousLinearMap.restrictScalars ℝ (ContinuousLinearMap.toSpanSingleton ℂ (↑s * (2 * w)))).det| • F (toSpace (↑s * w ^ 2)) = 4 * s ^ 2 * G w
      rw [h w (by rintro rfl; /-> hw : 0 < e * re 0  ⊢ False -/ simp at hw)]
      --> ⊢ … = 4 * s ^ 2 * (‖w‖ ^ 2 * F (LC s w))
      simp [ContinuousLinearMap.det, LinearMap.det_restrictScalars, Algebra.norm_complex_eq, LC,
        normSq_eq_norm_sq, abs_of_pos hs]
      --> ⊢ (s * (2 * ‖w‖)) ^ 2 * F (toSpace (↑s * w ^ 2)) = 4 * s ^ 2 * (‖w‖ ^ 2 * F (toSpace (↑s * w ^ 2)))
      ring
    --> ⊢ ∀ᵐ (x : ℂ), x ∈ (fun w => ↑s * w ^ 2) '' {w | 0 < e * w.re}
    · filter_upwards [ae_lin imLm I (by simp)] with z hz
      --> z : ℂ;  hz : imLm z ≠ 0  ⊢ z ∈ (fun w => ↑s * w ^ 2) '' {w | 0 < e * w.re}
      obtain ⟨w, hw⟩ := IsAlgClosed.exists_pow_nat_eq (z / s) two_pos
      --> w : ℂ;  hw : w ^ 2 = z / ↑s
      obtain rfl : z = s * w ^ 2 := by rw [hw]; /-> ⊢ z = ↑s * (z / ↑s) -/ field_simp
      --> ⊢ ↑s * w ^ 2 ∈ (fun w => ↑s * w ^ 2) '' {w | 0 < e * w.re}
      have : w.re ≠ 0 := fun h => hz (by simp [sq, h])
      rcases (mul_ne_zero he this).lt_or_gt with h | h
      --> h : e * w.re < 0
      · exact ⟨-w, by simpa using h, by simp⟩
      --> h : 0 < e * w.re
      · exact ⟨w, h, rfl⟩
  have h2 := integral_add_compl (hm 1) hG
  --> h2 : ∫ (x : ℂ) in {w | 0 < 1 * w.re}, G x ∂volume + ∫ (x : ℂ) in {w | 0 < 1 * w.re}ᶜ, G x ∂volume = ∫ (x : ℂ), G x ∂volume
  rw [setIntegral_congr_set (s := {w : ℂ | 0 < 1 * w.re}ᶜ) (t := {w : ℂ | 0 < -1 * w.re})] at h2
  --> h2 : … + ∫ (x : ℂ) in {w | 0 < -1 * w.re}, G x ∂volume = ∫ (x : ℂ), G x ∂volume
  · rw [← h2]; /-> ⊢ ∫ (r : Space), F r = 2 * s ^ 2 * (∫ (x : ℂ) in {w | 0 < 1 * w.re}, G x ∂volume + ∫ (x : ℂ) in {w | 0 < -1 * w.re}, G x ∂volume) -/ linarith [key 1 one_ne_zero, key (-1) (by simp)]
  --> ⊢ {w | 0 < 1 * w.re}ᶜ =ᵐ[volume] {w | 0 < -1 * w.re}
  · filter_upwards [ae_lin reLm 1 (by simp)] with z (hz : z.re ≠ 0)
    --> z : ℂ;  hz : z.re ≠ 0  ⊢ {w | 0 < 1 * w.re}ᶜ z = {w | 0 < -1 * w.re} z
    change (¬ 0 < 1 * z.re) = (0 < -1 * z.re)
    simp [hz.le_iff_lt]

lemma LC_smooth (s : ℝ) : ContDiff ℝ (⊤ : ℕ∞) (LC s) := toSpace.contDiff.comp (by fun_prop)

lemma kinetic_eq (ψ : Space → Fin 2 → ℂ) (r : Space) : kinetic ψ r =
    let X := fderiv ℝ ψ r (EuclideanSpace.single 0 1)
    let Y := fderiv ℝ ψ r (EuclideanSpace.single 1 1)
    (‖X 0‖ ^ 2 + ‖X 1‖ ^ 2 + ‖Y 0‖ ^ 2 + ‖Y 1‖ ^ 2) / 2 +
      rashba * (conj (ψ r 0) * (X 1 - I * Y 1) - conj (ψ r 1) * (X 0 + I * Y 0)).re := by
  simp only [kinetic, momentum, Fin.sum_univ_two]
  generalize fderiv ℝ ψ r (EuclideanSpace.single 0 1) = X
  --> X : Fin 2 → ℂ  ⊢ (long)
  generalize fderiv ℝ ψ r (EuclideanSpace.single 1 1) = Y
  --> Y : Fin 2 → ℂ
  --> ⊢ ‖(-I • X) 0‖ ^ 2 / 2 + ‖(-I • X) 1‖ ^ 2 / 2 + (‖(-I • Y) 0‖ ^ 2 / 2 + ‖(-I • Y) 1‖ ^ 2 / 2) + rashba * (star (ψ r) ⬝ᵥ ((pauli 0).mulVec (-I • Y) - (pauli 1).mulVec (-I • X))).re = …
  simp [pauli, dotProduct]
  --> ⊢ ‖X 0‖ ^ 2 / 2 + ‖X 1‖ ^ 2 / 2 + (‖Y 0‖ ^ 2 / 2 + ‖Y 1‖ ^ 2 / 2) + rashba * ((ψ r 0).re * ((Y 1).im + (X 1).re) + (ψ r 0).im * (-(Y 1).re + (X 1).im) + ((ψ r 1).re * ((Y 0).im + -(X 0).re) + (ψ r 1).im * (-(Y 0).re + -(X 0).im))) = … + rashba * ((ψ r 0).re * ((X 1).re + (Y 1).im) + (ψ r 0).im * ((X 1).im - (Y 1).re) - ((ψ r 1).re * ((X 0).re + -(Y 0).im) + (ψ r 1).im * ((X 0).im + (Y 0).re)))
  ring

lemma energy_eq {L : ℝ} (hL : 0 < L) (ψ : Space → Fin 2 → ℂ) (h1 : ContDiff ℝ (⊤ : ℕ∞) ψ)
    (h2 : HasCompactSupport ψ) : ∃ u : Fin 2 → Sw, (∀ i, ⇑(u i) = fun w => ψ (LC (1 / (2 * L)) w) i) ∧
    Q rashba L (u 0) (u 1) =
      2 * L * ((∫ r, (kinetic ψ r - density ψ r / ‖r‖)) - -L ^ 2 / 2 * ∫ r, density ψ r) := by
  have hs : 0 < 1 / (2 * L) := by positivity
  generalize hsL : 1 / (2 * L) = s at hs
  --> s : ℝ;  hsL : 1 / (2 * L) = s;  hs : 0 < s
  --> ⊢ ∃ u, (∀ (i : Fin 2), ⇑(u i) = fun w => ψ (LC s w) i) ∧ …
  have hc : HasCompactSupport fun w => ψ (LC s w) := by
    rw [hasCompactSupport_iff_eventuallyEq, coclosedCompact_eq_cocompact] at h2 ⊢
    --> h2 : ψ =ᶠ[cocompact Space] 0  ⊢ (fun w => ψ (LC s w)) =ᶠ[cocompact ℂ] 0
    refine h2.comp_tendsto ?_
    --> ⊢ Tendsto (LC s) (cocompact ℂ) (cocompact Space)
    rw [← Metric.cobounded_eq_cocompact (α := Space), ← tendsto_norm_atTop_iff_cobounded]
    --> ⊢ Tendsto (fun x => ‖LC s x‖) (cocompact ℂ) atTop
    simp only [LC_norm hs]
    --> ⊢ Tendsto (fun x => s * ‖x‖ ^ 2) (cocompact ℂ) atTop
    exact ((tendsto_pow_atTop two_ne_zero).comp tendsto_norm_cocompact_atTop).const_mul_atTop hs
  obtain ⟨u, hu⟩ : ∃ u : Fin 2 → Sw, ∀ i, ⇑(u i) = fun w => ψ (LC s w) i :=
    ⟨fun i => (hc.comp_left (g := fun x : Fin 2 → ℂ => x i) rfl).toSchwartzMap
      (contDiff_pi.1 (h1.comp (LC_smooth s)) i), fun i => rfl⟩
  refine ⟨u, hu, ?_⟩
  --> ⊢ Q rashba L ⇑(u 0) ⇑(u 1) = 2 * L * ((∫ (r : Space), kinetic ψ r - density ψ r / ‖r‖) - -L ^ 2 / 2 * ∫ (r : Space), density ψ r)
  have hd (i : Fin 2) (w h : ℂ) : fderiv ℝ (u i) w h =
      fderiv ℝ ψ (LC s w) (toSpace (h * (s * (2 * w)))) i := by
    have : HasFDerivAt (fun w => ψ (LC s w)) _ w :=
      (h1.differentiable (by simp) (LC s w)).hasFDerivAt.comp w
      (toSpace.hasFDerivAt.comp w ((sq_deriv s w).hasFDerivAt.restrictScalars ℝ))
    --> this : HasFDerivAt (fun w => ψ (LC s w)) (fderiv ℝ ψ (LC s w) ∘SL ↑↑toSpace ∘SL ContinuousLinearMap.restrictScalars ℝ (ContinuousLinearMap.toSpanSingleton ℂ (↑s * (2 * w)))) w
    rw [hu, (hasFDerivAt_pi'.1 this i).fderiv]
    --> ⊢ (ContinuousLinearMap.proj i ∘SL fderiv ℝ ψ (LC s w) ∘SL ↑↑toSpace ∘SL ContinuousLinearMap.restrictScalars ℝ (ContinuousLinearMap.toSpanSingleton ℂ (↑s * (2 * w)))) h = …
    rfl
  have hi : Integrable fun w => ‖w * u 0 w‖ ^ 2 + ‖w * u 1 w‖ ^ 2 := by
    simpa [Op_apply] using ((par_sq (Op 1 0 0 0 (u 0))).add (par_sq (Op 1 0 0 0 (u 1)))).1
  have hq := (par_Q rashba L (u 0) (u 1)).1
  --> hq : Integrable (qd rashba L ⇑(u 0) ⇑(u 1)) volume
  rw [LC_integral hs (density ψ) _ hi fun w _ => by simp [density, hu]; /-> w : ℂ;  x✝ : w ≠ 0  ⊢ (‖w‖ * ‖ψ (LC s w) 0‖) ^ 2 + (‖w‖ * ‖ψ (LC s w) 1‖) ^ 2 = ‖w‖ ^ 2 * (‖ψ (LC s w) 0‖ ^ 2 + ‖ψ (LC s w) 1‖ ^ 2) -/ ring,
    LC_integral hs _ _ ((hq.const_mul L).sub' (hi.const_mul (L ^ 2 / 2))),
    integral_sub (hq.const_mul L) (hi.const_mul _), integral_const_mul, integral_const_mul]
  --> ⊢ Q rashba L ⇑(u 0) ⇑(u 1) = 2 * L * (2 * s ^ 2 * ((L * ∫ (a : ℂ), qd rashba L (⇑(u 0)) (⇑(u 1)) a) - L ^ 2 / 2 * ∫ (a : ℂ), ‖a * (u 0) a‖ ^ 2 + ‖a * (u 1) a‖ ^ 2) - -L ^ 2 / 2 * (2 * s ^ 2 * ∫ (w : ℂ), ‖w * (u 0) w‖ ^ 2 + ‖w * (u 1) w‖ ^ 2))
  · rw [← hsL, Q]; field_simp; /-> ⊢ (∫ (w : ℂ), qd rashba L (⇑(u 0)) (⇑(u 1)) w) * 2 = ((∫ (w : ℂ), qd rashba L (⇑(u 0)) (⇑(u 1)) w) * 2 - L * …) - -(L * ∫ (a : ℂ), ‖a * (u 0) a‖ ^ 2 + ‖a * (u 1) a‖ ^ 2) -/ ring
  --> ⊢ ∀ (w : ℂ), w ≠ 0 → L * qd rashba L (⇑(u 0)) (⇑(u 1)) w - L ^ 2 / 2 * (‖w * (u 0) w‖ ^ 2 + ‖w * (u 1) w‖ ^ 2) = ‖w‖ ^ 2 * (kinetic ψ (LC s w) - density ψ (LC s w) / ‖LC s w‖)
  · intro w hw
    --> w : ℂ;  hw : w ≠ 0
    have hw' : ‖w‖ ≠ 0 := by simpa
    have : ‖w‖ ^ 2 * (density ψ (LC s w) / ‖LC s w‖) = density ψ (LC s w) / s := by
      rw [LC_norm hs]; /-> ⊢ ‖w‖ ^ 2 * (density ψ (LC s w) / (s * ‖w‖ ^ 2)) = density ψ (LC s w) / s -/ field_simp
    have hLs : L = 1 / (2 * s) := by rw [← hsL]; /-> ⊢ L = 1 / (2 * (1 / (2 * L))) -/ field_simp
    rw [mul_sub, this]
    --> ⊢ … = ‖w‖ ^ 2 * kinetic ψ (LC s w) - density ψ (LC s w) / s
    simp only [qd, hd]
    simp only [hu, toSpace_eq, map_add, map_smul, kinetic_eq, density, Fin.sum_univ_two, Pi.add_apply,
      Pi.smul_apply, real_smul]
    generalize fderiv ℝ ψ (LC s w) (EuclideanSpace.single 0 1) = X
    --> X : Fin 2 → ℂ  ⊢ (long)
    generalize fderiv ℝ ψ (LC s w) (EuclideanSpace.single 1 1) = Y
    --> Y : Fin 2 → ℂ  ⊢ (long)
    generalize ψ (LC s w) = Z
    --> Z : Fin 2 → ℂ  ⊢ (long)
    re_im
    rw [hLs]
    field_simp
    ring

/-- The Birman–Schwinger principle: if `K⁻¹ ≥ 1` at the energy `-L²/2`, no state lies below it. -/
theorem birman_schwinger {L : ℝ} (hL : 0 < L) (h : ∀ u v : Sw, 0 ≤ Q rashba L u v) :
    Claim (-L ^ 2 / 2) := fun ψ h1 h2 => by
  --> ⊢ -L ^ 2 / 2 * ∫ (r : Space), density ψ r ≤ ∫ (r : Space), kinetic ψ r - density ψ r / ‖r‖
  obtain ⟨u, -, hu⟩ := energy_eq hL ψ h1 h2
  --> u : Fin 2 → Sw
  --> hu : Q rashba L ⇑(u 0) ⇑(u 1) = 2 * L * ((∫ (r : Space), kinetic ψ r - density ψ r / ‖r‖) - -L ^ 2 / 2 * ∫ (r : Space), density ψ r)
  exact sub_nonneg.1 (nonneg_of_mul_nonneg_right (hu ▸ h (u 0) (u 1)) (by positivity))

lemma claim_mono {a b : ℝ} (h : Claim b) (hab : a ≤ b) : Claim a := fun ψ h1 h2 =>
  (mul_le_mul_of_nonneg_right hab
    (integral_nonneg fun r => by unfold density; positivity)).trans (h ψ h1 h2)

/-- An even function that is constant near the origin is a smooth function of `w²`. -/
lemma descend (U : ℂ → ℂ) (h1 : ContDiff ℝ (⊤ : ℕ∞) U) (he : ∀ w, U (-w) = U w) (r R : ℝ) (c : ℂ)
    (hr : 0 < r) (h0 : ∀ w, ‖w‖ ≤ r → U w = c) (hR : ∀ w, R ≤ ‖w‖ → U w = 0) :
    ∃ f : ℂ → ℂ, ContDiff ℝ (⊤ : ℕ∞) f ∧ HasCompactSupport f ∧ ∀ w, f (w ^ 2) = U w := by
  have hq (z : ℂ) : (z ^ (2⁻¹ : ℂ)) ^ 2 = z := cpow_ofNat_inv_pow z 2
  obtain ⟨f, hf⟩ : ∃ f : ℂ → ℂ, ∀ w, f (w ^ 2) = U w := by
    refine ⟨fun z => U (z ^ (2⁻¹ : ℂ)), fun w => ?_⟩
    --> w : ℂ  ⊢ (fun z => U (z ^ 2⁻¹)) (w ^ 2) = U w
    rcases sq_eq_sq_iff_eq_or_eq_neg.1 (hq (w ^ 2)) with h | h <;> simp only [h, he]
  refine ⟨f, contDiff_iff_contDiffAt.2 fun z => ?_, ?_, hf⟩
  --> z : ℂ  ⊢ ContDiffAt ℝ (↑⊤) f z
  · by_cases hz : z = 0
    --> hz : z = 0
    · subst hz
      --> ⊢ ContDiffAt ℝ (↑⊤) f 0
      refine (contDiffAt_const (c := c)).congr_of_eventuallyEq ?_
      --> ⊢ f =ᶠ[𝓝 0] fun x => c
      filter_upwards [Metric.ball_mem_nhds (0 : ℂ) (pow_pos hr 2)] with y hy
      --> y : ℂ;  hy : y ∈ Metric.ball 0 (r ^ 2)  ⊢ f y = c
      rw [mem_ball_zero_iff, ← hq y, norm_pow] at hy
      --> hy : ‖y ^ 2⁻¹‖ ^ 2 < r ^ 2
      rw [← hq y, hf, h0 _ (lt_of_pow_lt_pow_left₀ 2 hr.le hy).le]
    --> hz : ¬z = 0
    · have : f = fun y => U (z ^ (2⁻¹ : ℂ) * (y / z) ^ (2⁻¹ : ℂ)) := by
        ext y; /-> y : ℂ  ⊢ f y = U (z ^ 2⁻¹ * (y / z) ^ 2⁻¹) -/ rw [← hf, mul_pow, hq, hq, mul_div_cancel₀ _ hz]
      rw [this]
      --> ⊢ ContDiffAt ℝ (↑⊤) (fun y => U (z ^ 2⁻¹ * (y / z) ^ 2⁻¹)) z
      refine h1.contDiffAt.comp z (ContDiffAt.restrict_scalars ℝ (𝕜' := ℂ) (AnalyticAt.contDiffAt ?_))
      --> ⊢ AnalyticAt ℂ (fun y => z ^ 2⁻¹ * (y / z) ^ 2⁻¹) z
      exact analyticAt_const.mul (AnalyticAt.cpow (by fun_prop) analyticAt_const (by simp [hz]))
  --> ⊢ HasCompactSupport f
  · refine HasCompactSupport.intro (isCompact_closedBall 0 (R ^ 2)) fun y hy => ?_
    --> y : ℂ;  hy : y ∉ Metric.closedBall 0 (R ^ 2)  ⊢ f y = 0
    rw [mem_closedBall_zero_iff, ← hq y, norm_pow, not_le] at hy
    --> hy : R ^ 2 < ‖y ^ 2⁻¹‖ ^ 2
    rw [← hq y, hf, hR _ (lt_of_pow_lt_pow_left₀ 2 (norm_nonneg _) hy).le]

def Decay (C : ℝ) (u : ℂ → ℂ) : Prop := ∀ w, (1 + ‖w‖) ^ 3 * (‖u w‖ + ‖fderiv ℝ u w‖) ≤ C

lemma cut_bound (χ : ContDiffBump (0 : ℂ)) {K : ℝ} (hK : ∀ w, ‖fderiv ℝ χ w‖ ≤ K) {t : ℝ} (ht : 0 ≤ t)
    (u : ℂ → ℂ) (hu : Differentiable ℝ u) (w : ℂ) :
    ‖χ (t • w) • u w‖ + ‖fderiv ℝ (fun w => χ (t • w) • u w) w‖ ≤
      ‖u w‖ + ‖fderiv ℝ u w‖ + K * (t * ‖u w‖) := by
  have hχ : Differentiable ℝ χ := (χ.contDiff (n := 1)).differentiable (by simp)
  have h1 : ‖χ (t • w)‖ ≤ 1 := by rw [Real.norm_of_nonneg χ.nonneg]; /-> ⊢ ↑χ (t • w) ≤ 1 -/ exact χ.le_one
  rw [fderiv_fun_smul (by fun_prop) (hu w), fderiv_comp_smul]
  --> ⊢ ‖↑χ (t • w) • u w‖ + ‖↑χ (t • w) • fderiv ℝ u w + (t • fderiv ℝ (↑χ) (t • w)).smulRight (u w)‖ ≤ …
  grw [norm_add_le]
  --> ⊢ ‖↑χ (t • w) • u w‖ + (‖↑χ (t • w) • fderiv ℝ u w‖ + ‖…‖) ≤ …
  simp only [norm_smul, ContinuousLinearMap.norm_smulRight_apply, Real.norm_of_nonneg ht]
  --> ⊢ ‖↑χ (t • w)‖ * ‖u w‖ + (‖↑χ (t • w)‖ * ‖fderiv ℝ u w‖ + t * ‖fderiv ℝ (↑χ) (t • w)‖ * ‖u w‖) ≤ …
  grw [h1, hK]
  --> ⊢ 1 * ‖u w‖ + (1 * ‖fderiv ℝ u w‖ + t * K * ‖u w‖) ≤ ‖u w‖ + ‖fderiv ℝ u w‖ + K * (t * ‖u w‖)
  linarith

lemma approx (u : Sw) (he : ∀ w, u (-w) = u w) : ∃ (f : ℕ → ℂ → ℂ) (C : ℝ),
    (∀ n, ContDiff ℝ (⊤ : ℕ∞) (f n) ∧ HasCompactSupport (f n) ∧ Decay C fun w => f n (w ^ 2)) ∧
    ∀ w ≠ 0, ∀ᶠ n in atTop, (fun w => f n (w ^ 2)) =ᶠ[𝓝 w] u := by
  let χ : ContDiffBump (0 : ℂ) := ⟨1, 2, one_pos, one_lt_two⟩
  have hχ : ContDiff ℝ (⊤ : ℕ∞) χ := χ.contDiff
  have hχd : Differentiable ℝ χ := hχ.differentiable (by simp)
  have hu : ContDiff ℝ (⊤ : ℕ∞) u := u.smooth ⊤
  have hud := u.differentiable
  --> hud : Differentiable ℝ ⇑u
  have c1 {t : ℝ} {w : ℂ} (ht : 0 < t) (h : t * ‖w‖ ≤ 1) : χ (t • w) = 1 :=
    χ.one_of_mem_closedBall (by simpa [abs_of_pos ht, χ])
  have c0 {t : ℝ} {w : ℂ} (ht : 0 < t) (h : 2 ≤ t * ‖w‖) : χ (t • w) = 0 :=
    χ.zero_of_le_dist (by simpa [abs_of_pos ht, χ])
  obtain ⟨K, hK⟩ := (χ.hasCompactSupport.fderiv ℝ).exists_bound_of_continuous
    (hχ.continuous_fderiv (by simp))
  --> K : ℝ;  hK : ∀ (x : ℂ), ‖fderiv ℝ (↑χ) x‖ ≤ K
  have hK0 : 0 ≤ K := (norm_nonneg _).trans (hK 0)
  obtain ⟨M, hM⟩ : ∃ M, Decay M u := by
    have h0 := SchwartzMap.one_add_le_sup_seminorm_apply (𝕜 := ℝ) (m := (3, 0)) le_rfl le_rfl u
    --> h0 : ∀ (x : ℂ), (1 + ‖x‖) ^ (3, 0).1 * ‖iteratedFDeriv ℝ (3, 0).2 (⇑u) x‖ ≤ 2 ^ (3, 0).1 * ((Finset.Iic (3, 0)).sup fun m => SchwartzMap.seminorm ℝ m.1 m.2) u
    have h1 := SchwartzMap.one_add_le_sup_seminorm_apply (𝕜 := ℝ) (m := (3, 1)) le_rfl le_rfl u
    --> h1 : ∀ (x : ℂ), (1 + ‖x‖) ^ (3, 1).1 * ‖iteratedFDeriv ℝ (3, 1).2 (⇑u) x‖ ≤ 2 ^ (3, 1).1 * ((Finset.Iic (3, 1)).sup fun m => SchwartzMap.seminorm ℝ m.1 m.2) u
    simp only [norm_iteratedFDeriv_zero, norm_iteratedFDeriv_one] at h0 h1
    --> h0 : ∀ (x : ℂ), (1 + ‖x‖) ^ 3 * ‖u x‖ ≤ 2 ^ 3 * ((Finset.Iic (3, 0)).sup fun m => SchwartzMap.seminorm ℝ m.1 m.2) u
    --> h1 : ∀ (x : ℂ), (1 + ‖x‖) ^ 3 * ‖fderiv ℝ (⇑u) x‖ ≤ 2 ^ 3 * …
    exact ⟨_, fun w => (mul_add _ _ _).trans_le (add_le_add (h0 w) (h1 w))⟩
  have hM1 (w : ℂ) : ‖fderiv ℝ u w‖ ≤ M := by
    nlinarith [hM w, norm_nonneg (u w), norm_nonneg (fderiv ℝ u w),
      one_le_pow₀ (n := 3) (le_add_of_nonneg_right (norm_nonneg w) : 1 ≤ 1 + ‖w‖)]
  have hM0 : 0 ≤ M := (norm_nonneg _).trans (hM1 0)
  have hM2 (w : ℂ) : ‖u w - u 0‖ ≤ M * ‖w‖ := by
    simpa using convex_univ.norm_image_sub_le_of_norm_fderiv_le (fun w _ => hud w) (fun w _ => hM1 w)
      (Set.mem_univ 0) (Set.mem_univ w)
  have key (t : ℝ) (ht : 1 ≤ t) : ∃ f : ℂ → ℂ, (ContDiff ℝ (⊤ : ℕ∞) f ∧ HasCompactSupport f ∧
      Decay ((1 + K) * M + (1 + 2) ^ 3 * (M * 2 + M + K * (M * 2))) fun w => f (w ^ 2)) ∧
      ∀ w, 2 < t * ‖w‖ → ‖w‖ < t → f (w ^ 2) = u w := by
    have t0 : 0 < t := by linarith
    have t1 : 0 < t⁻¹ := by positivity
    have t2 : t⁻¹ ≤ 1 := inv_le_one_of_one_le₀ ht
    have t3 : t * t⁻¹ = 1 := by field_simp
    obtain ⟨f, f1, f2, f3⟩ := descend (fun w => χ (t⁻¹ • w) • u w - χ (t • w) • (u w - u 0))
      (by fun_prop) (fun w => by simp only [smul_neg, χ.neg, he]) t⁻¹ (2 * t) (u 0) t1
      (fun w hw => by rw [c1 t1 (by nlinarith), c1 t0 (by nlinarith)]; /-> w : ℂ;  hw : ‖w‖ ≤ t⁻¹  ⊢ 1 • u w - 1 • (u w - u 0) = u 0 -/ simp)
      (fun w hw => by rw [c0 t1 (by nlinarith), c0 t0 (by nlinarith)]; /-> w : ℂ;  hw : 2 * t ≤ ‖w‖  ⊢ 0 • u w - 0 • (u w - u 0) = 0 -/ simp)
    --> f : ℂ → ℂ;  f1 : ContDiff ℝ (↑⊤) f;  f2 : HasCompactSupport f
    --> f3 : ∀ (w : ℂ), f (w ^ 2) = ↑χ (t⁻¹ • w) • u w - ↑χ (t • w) • (u w - u 0)
    refine ⟨f, ⟨f1, f2, fun w => ?_⟩, fun w h1 h2 => ?_⟩
    --> w : ℂ
    --> ⊢ (1 + ‖w‖) ^ 3 * (‖(fun w => f (w ^ 2)) w‖ + ‖fderiv ℝ (fun w => f (w ^ 2)) w‖) ≤ (1 + K) * M + …
    · have b1 : (1 + ‖w‖) ^ 3 * (‖χ (t⁻¹ • w) • u w‖ + ‖fderiv ℝ (fun w => χ (t⁻¹ • w) • u w) w‖) ≤
          (1 + K) * M := by
        grw [cut_bound χ hK t1.le u hud, t2, ← hM w, mul_left_comm (1 + K)]
        --> ⊢ (1 + ‖w‖) ^ 3 * (‖u w‖ + ‖fderiv ℝ (⇑u) w‖ + K * (1 * ‖u w‖)) ≤ (1 + ‖w‖) ^ 3 * ((1 + K) * (‖u w‖ + ‖fderiv ℝ (⇑u) w‖))
        gcongr _ * ?_
        --> ⊢ ‖u w‖ + ‖fderiv ℝ (⇑u) w‖ + K * (1 * ‖u w‖) ≤ (1 + K) * (‖u w‖ + ‖fderiv ℝ (⇑u) w‖)
        nlinarith [norm_nonneg (fderiv ℝ u w)]
      have b2 : (1 + ‖w‖) ^ 3 * (‖χ (t • w) • (u w - u 0)‖ +
          ‖fderiv ℝ (fun w => χ (t • w) • (u w - u 0)) w‖) ≤ (1 + 2) ^ 3 * (M * 2 + M + K * (M * 2)) := by
        rcases le_or_gt (t * ‖w‖) 2 with h | h
        --> h : t * ‖w‖ ≤ 2
        · have : ‖w‖ ≤ 2 := by nlinarith [norm_nonneg w]
          grw [cut_bound χ hK t0.le (fun w => u w - u 0) (by fun_prop), fderiv_sub_const, hM1, hM2,
            mul_left_comm t, h]
          --> ⊢ (1 + ‖w‖) ^ 3 * (M * ‖w‖ + M + K * (M * 2)) ≤ (1 + 2) ^ 3 * (M * 2 + M + K * (M * 2))
          gcongr
        --> h : 2 < t * ‖w‖
        · have : (fun w => χ (t • w) • (u w - u 0)) =ᶠ[𝓝 w] fun _ => 0 := by
            filter_upwards [(isOpen_lt continuous_const
              (by fun_prop : Continuous fun w : ℂ => t * ‖w‖)).mem_nhds h] with y hy
            --> y : ℂ;  hy : 2 < t * ‖y‖  ⊢ ↑χ (t • y) • (u y - u 0) = 0
            rw [c0 t0 (le_of_lt hy), zero_smul]
          --> this : (fun w => ↑χ (t • w) • (u w - u 0)) =ᶠ[𝓝 w] fun x => 0
          rw [this.fderiv_eq, c0 t0 h.le]
          --> ⊢ (1 + ‖w‖) ^ 3 * (‖0 • (u w - u 0)‖ + ‖fderiv ℝ (fun x => 0) w‖) ≤ (1 + 2) ^ 3 * (M * 2 + M + K * (M * 2))
          simp
          --> ⊢ 0 ≤ (1 + 2) ^ 3 * (M * 2 + M + K * (M * 2))
          positivity
      simp only [f3]
      --> ⊢ (1 + ‖w‖) ^ 3 * (‖↑χ (t⁻¹ • w) • u w - ↑χ (t • w) • (u w - u 0)‖ + ‖fderiv ℝ (fun w => ↑χ (t⁻¹ • w) • u w - ↑χ (t • w) • (u w - u 0)) w‖) ≤ …
      rw [fderiv_fun_sub (by fun_prop) (by fun_prop)]
      --> ⊢ (1 + ‖w‖) ^ 3 * (… + ‖fderiv ℝ (fun w => ↑χ (t⁻¹ • w) • u w) w - fderiv ℝ (fun w => ↑χ (t • w) • (u w - u 0)) w‖) ≤ …
      grw [norm_sub_le, norm_sub_le (fderiv ℝ _ _)]
      --> ⊢ (1 + ‖w‖) ^ 3 * (‖↑χ (t⁻¹ • w) • u w‖ + ‖↑χ (t • w) • (u w - u 0)‖ + (‖…‖ + ‖…‖)) ≤ …
      linarith
    --> w : ℂ;  h1 : 2 < t * ‖w‖;  h2 : ‖w‖ < t
    · rw [f3, c0 t0 h1.le, c1 t1 (by nlinarith)]; /-> ⊢ 1 • u w - 0 • (u w - u 0) = u w -/ simp
  choose f f1 f2 using fun n : ℕ => key (n + 1) (by simp)
  --> f : ℕ → ℂ → ℂ
  --> f1 : ∀ (n : ℕ), ContDiff ℝ (↑⊤) (f n) ∧ HasCompactSupport (f n) ∧ Decay ((1 + K) * M + (1 + 2) ^ 3 * (M * 2 + M + K * (M * 2))) fun w => f n (w ^ 2)
  --> f2 : ∀ (n : ℕ) (w : ℂ), 2 < (↑n + 1) * ‖w‖ → ‖w‖ < ↑n + 1 → f n (w ^ 2) = u w
  refine ⟨f, _, f1, fun w hw => ?_⟩
  --> w : ℂ;  hw : w ≠ 0
  have ht : Tendsto (fun n : ℕ => (n : ℝ) + 1) atTop atTop :=
    tendsto_atTop_add_const_right _ _ tendsto_natCast_atTop_atTop
  filter_upwards [ht.eventually_gt_atTop ‖w‖,
    (ht.atTop_mul_const (norm_pos_iff.2 hw)).eventually_gt_atTop 2] with n h1 h2
  --> n : ℕ;  h1 : ‖w‖ < ↑n + 1;  h2 : 2 < (↑n + 1) * ‖w‖
  filter_upwards [(isOpen_lt continuous_norm continuous_const).mem_nhds h1, (isOpen_lt continuous_const
    (by fun_prop : Continuous fun w : ℂ => (n + 1) * ‖w‖)).mem_nhds h2] with y h1 h2
  --> y : ℂ;  h1 : ‖y‖ < ↑n + 1;  h2 : 2 < (↑n + 1) * ‖y‖  ⊢ f n (y ^ 2) = u y
  exact f2 n y h2 h1

lemma Decay.bounds {C D u} (h : Decay C u) (hD : C ≤ D) (w : ℂ) :
    ‖u w‖ ≤ D / (1 + ‖w‖) ^ 2 ∧ ‖w * u w‖ ≤ D / (1 + ‖w‖) ^ 2 ∧
    ‖fderiv ℝ u w 1‖ ≤ D / (1 + ‖w‖) ^ 2 ∧ ‖fderiv ℝ u w I‖ ≤ D / (1 + ‖w‖) ^ 2 := by
  have h0 : (1 + ‖w‖) * (‖u w‖ + ‖fderiv ℝ u w‖) ≤ D / (1 + ‖w‖) ^ 2 := by
    rw [le_div_iff₀ (by positivity)]; /-> ⊢ (1 + ‖w‖) * (‖u w‖ + ‖fderiv ℝ u w‖) * (1 + ‖w‖) ^ 2 ≤ D -/ linarith [h w]
  have h1 := (fderiv ℝ u w).le_opNorm 1
  --> h1 : ‖(fderiv ℝ u w) 1‖ ≤ ‖fderiv ℝ u w‖ * ‖1‖
  have h2 := (fderiv ℝ u w).le_opNorm I
  --> h2 : ‖(fderiv ℝ u w) I‖ ≤ ‖fderiv ℝ u w‖ * ‖I‖
  simp only [norm_one, norm_I, norm_mul] at h1 h2 ⊢
  --> h1 : ‖(fderiv ℝ u w) 1‖ ≤ ‖fderiv ℝ u w‖ * 1;  h2 : ‖(fderiv ℝ u w) I‖ ≤ ‖fderiv ℝ u w‖ * 1
  --> ⊢ ‖u w‖ ≤ D / (1 + ‖w‖) ^ 2 ∧ ‖w‖ * ‖u w‖ ≤ D / (1 + ‖w‖) ^ 2 ∧ …
  refine ⟨?_, ?_, ?_, ?_⟩ <;> nlinarith [norm_nonneg w, norm_nonneg (u w), norm_nonneg (fderiv ℝ u w)]

lemma qd_bound (α L : ℝ) {C D u v} (hu : Decay C u) (hv : Decay D v) (w : ℂ) :
    ‖qd α L u v w‖ ≤ (3 * |L| + 4 + 4 * |α|) * max C D ^ 2 * (1 + ‖w‖) ^ (-4 : ℝ) := by
  obtain ⟨a1, a2, a3, a4⟩ := hu.bounds (le_max_left C D) w
  --> a1 : ‖u w‖ ≤ max C D / (1 + ‖w‖) ^ 2;  a2 : ‖w * u w‖ ≤ max C D / (1 + ‖w‖) ^ 2
  --> a3 : ‖(fderiv ℝ u w) 1‖ ≤ max C D / (1 + ‖w‖) ^ 2;  a4 : ‖(fderiv ℝ u w) I‖ ≤ max C D / (1 + ‖w‖) ^ 2
  obtain ⟨b1, b2, b3, b4⟩ := hv.bounds (le_max_right C D) w
  --> b1 : ‖v w‖ ≤ max C D / (1 + ‖w‖) ^ 2;  b2 : ‖w * v w‖ ≤ max C D / (1 + ‖w‖) ^ 2
  --> b3 : ‖(fderiv ℝ v w) 1‖ ≤ max C D / (1 + ‖w‖) ^ 2;  b4 : ‖(fderiv ℝ v w) I‖ ≤ max C D / (1 + ‖w‖) ^ 2
  have : max C D ^ 2 * (1 + ‖w‖) ^ (-4 : ℝ) = (max C D / (1 + ‖w‖) ^ 2) ^ 2 := by
    rw [Real.rpow_neg (by positivity), Real.rpow_ofNat]; /-> ⊢ max C D ^ 2 * ((1 + ‖w‖) ^ 4)⁻¹ = (max C D / (1 + ‖w‖) ^ 2) ^ 2 -/ field_simp
  rw [mul_assoc, this, qd, Real.norm_eq_abs]
  --> ⊢ |L / 2 * (‖(fderiv ℝ u w) 1‖ ^ 2 + ‖(fderiv ℝ u w) I‖ ^ 2 + ‖w * u w‖ ^ 2 + ‖(fderiv ℝ v w) 1‖ ^ 2 + ‖(fderiv ℝ v w) I‖ ^ 2 + ‖w * v w‖ ^ 2) - 2 * (‖u w‖ ^ 2 + ‖v w‖ ^ 2) + α * ((starRingEnd ℂ) (w * u w) * ((fderiv ℝ v w) 1 - I * (fderiv ℝ v w) I) - w * (starRingEnd ℂ) (v w) * ((fderiv ℝ u w) 1 + I * (fderiv ℝ u w) I)).re| ≤ (3 * |L| + 4 + 4 * |α|) * (max C D / (1 + ‖w‖) ^ 2) ^ 2
  generalize max C D / (1 + ‖w‖) ^ 2 = B at *
  --> B : ℝ;  a1 : ‖u w‖ ≤ B;  a2 : ‖w * u w‖ ≤ B;  a3 : ‖(fderiv ℝ u w) 1‖ ≤ B
  --> a4 : ‖(fderiv ℝ u w) I‖ ≤ B;  b1 : ‖v w‖ ≤ B;  b2 : ‖w * v w‖ ≤ B;  b3 : ‖(fderiv ℝ v w) 1‖ ≤ B
  --> b4 : ‖(fderiv ℝ v w) I‖ ≤ B;  this : max C D ^ 2 * (1 + ‖w‖) ^ (-4) = B ^ 2
  --> ⊢ … ≤ (3 * |L| + 4 + 4 * |α|) * B ^ 2
  have hB : 0 ≤ B := (norm_nonneg _).trans a1
  generalize w * u w = x at *
  --> x : ℂ;  a2 : ‖x‖ ≤ B
  --> ⊢ |L / 2 * (… + ‖x‖ ^ 2 + ‖(fderiv ℝ v w) 1‖ ^ 2 + ‖(fderiv ℝ v w) I‖ ^ 2 + ‖w * v w‖ ^ 2) - 2 * (‖u w‖ ^ 2 + ‖v w‖ ^ 2) + α * ((starRingEnd ℂ) x * … - …).re| ≤ (3 * |L| + 4 + 4 * |α|) * B ^ 2
  have b5 : ‖w * conj (v w)‖ ≤ B := by simpa using b2
  generalize w * v w = y at *
  --> y : ℂ;  b2 : ‖y‖ ≤ B
  --> ⊢ |L / 2 * (… + ‖y‖ ^ 2) - 2 * (‖u w‖ ^ 2 + ‖v w‖ ^ 2) + …| ≤ (3 * |L| + 4 + 4 * |α|) * B ^ 2
  generalize w * conj (v w) = z at *
  --> z : ℂ;  b5 : ‖z‖ ≤ B  ⊢ |… + α * (… - z * …).re| ≤ (3 * |L| + 4 + 4 * |α|) * B ^ 2
  grw [abs_add_le, abs_sub, abs_mul, abs_mul, abs_mul, abs_re_le_norm, norm_sub_le, norm_mul, norm_mul,
    norm_sub_le, norm_add_le]
  --> ⊢ |L / 2| * |… + ‖y‖ ^ 2| + |2| * |‖u w‖ ^ 2 + ‖v w‖ ^ 2| + |α| * (‖(starRingEnd ℂ) x‖ * (‖(fderiv ℝ v w) 1‖ + ‖I * (fderiv ℝ v w) I‖) + ‖z‖ * (‖(fderiv ℝ u w) 1‖ + ‖I * (fderiv ℝ u w) I‖)) ≤ (3 * |L| + 4 + 4 * |α|) * B ^ 2
  rw [abs_of_nonneg (a := _ + _) (by positivity), abs_of_nonneg (a := _ + _) (by positivity)]
  --> ⊢ |L / 2| * (… + ‖y‖ ^ 2) + |2| * (‖u w‖ ^ 2 + ‖v w‖ ^ 2) + … ≤ (3 * |L| + 4 + 4 * |α|) * B ^ 2
  simp only [norm_conj, norm_mul, norm_I, abs_div, abs_two]
  --> ⊢ |L| / 2 * … + 2 * (‖u w‖ ^ 2 + ‖v w‖ ^ 2) + |α| * (‖x‖ * (‖(fderiv ℝ v w) 1‖ + 1 * ‖(fderiv ℝ v w) I‖) + ‖z‖ * (‖(fderiv ℝ u w) 1‖ + 1 * ‖(fderiv ℝ u w) I‖)) ≤ (3 * |L| + 4 + 4 * |α|) * B ^ 2
  grw [a1, a2, a3, a4, b1, b2, b3, b4, b5]
  --> ⊢ |L| / 2 * (B ^ 2 + B ^ 2 + B ^ 2 + B ^ 2 + B ^ 2 + B ^ 2) + 2 * (B ^ 2 + B ^ 2) + |α| * (B * (B + 1 * B) + B * (B + 1 * B)) ≤ (3 * |L| + 4 + 4 * |α|) * B ^ 2
  linarith

/-- The converse: a state on which `K⁻¹ < 1` gives a smooth, compactly supported state below `-L²/2`. -/
theorem birman_schwinger_converse {L : ℝ} (hL : 0 < L) (h : Claim (-L ^ 2 / 2)) (u v : Sw)
    (hu : ∀ w, u (-w) = u w) (hv : ∀ w, v (-w) = v w) : 0 ≤ Q rashba L u v := by
  obtain ⟨f, C, f1, f2⟩ := approx u hu
  --> f : ℕ → ℂ → ℂ;  C : ℝ
  --> f1 : ∀ (n : ℕ), ContDiff ℝ (↑⊤) (f n) ∧ HasCompactSupport (f n) ∧ Decay C fun w => f n (w ^ 2)
  --> f2 : ∀ (w : ℂ), w ≠ 0 → ∀ᶠ (n : ℕ) in atTop, (fun w => f n (w ^ 2)) =ᶠ[𝓝 w] ⇑u
  obtain ⟨g, D, g1, g2⟩ := approx v hv
  --> g : ℕ → ℂ → ℂ;  D : ℝ
  --> g1 : ∀ (n : ℕ), ContDiff ℝ (↑⊤) (g n) ∧ HasCompactSupport (g n) ∧ Decay D fun w => g n (w ^ 2)
  --> g2 : ∀ (w : ℂ), w ≠ 0 → ∀ᶠ (n : ℕ) in atTop, (fun w => g n (w ^ 2)) =ᶠ[𝓝 w] ⇑v
  have key (n : ℕ) : Integrable (qd rashba L (fun w => f n (w ^ 2)) fun w => g n (w ^ 2)) ∧
      0 ≤ Q rashba L (fun w => f n (w ^ 2)) fun w => g n (w ^ 2) := by
    let F : ℂ → Fin 2 → ℂ := fun z => ![f n z, g n z]
    have F1 : ContDiff ℝ (⊤ : ℕ∞) F := contDiff_pi.2 (Fin.forall_fin_two.2 ⟨(f1 n).1, (g1 n).1⟩)
    have F2 : HasCompactSupport F := (f1 n).2.1.comp₂_left (m := fun a b => ![a, b]) (g1 n).2.1 (by simp)
    have h1 : ContDiff ℝ (⊤ : ℕ∞) fun r => F ((2 * L) • toSpace.symm r) :=
      F1.comp (toSpace.symm.contDiff.const_smul _)
    have h2 : HasCompactSupport fun r => F ((2 * L) • toSpace.symm r) :=
      (F2.comp_smul (c := 2 * L) (by positivity)).comp_homeomorph toSpace.symm.toHomeomorph
    obtain ⟨U, U1, U2⟩ := energy_eq hL _ h1 h2
    --> U : Fin 2 → Sw
    --> U1 : ∀ (i : Fin 2), ⇑(U i) = fun w => F ((2 * L) • toSpace.symm (LC (1 / (2 * L)) w)) i
    --> U2 : Q rashba L ⇑(U 0) ⇑(U 1) = 2 * L * ((∫ (r : Space), kinetic (fun r => F ((2 * L) • toSpace.symm r)) r - density (fun r => F ((2 * L) • toSpace.symm r)) r / ‖r‖) - -L ^ 2 / 2 * ∫ (r : Space), density (fun r => F ((2 * L) • toSpace.symm r)) r)
    have h3 : 0 ≤ Q rashba L (U 0) (U 1) := U2 ▸ mul_nonneg (by positivity) (sub_nonneg.2 (h _ h1 h2))
    have h4 (w : ℂ) : (2 * L) • toSpace.symm (LC (1 / (2 * L)) w) = w ^ 2 := by
      have : (L : ℂ) ≠ 0 := by exact_mod_cast hL.ne'
      simp [LC]; /-> ⊢ 2 * ↑L * ((↑L)⁻¹ * 2⁻¹ * w ^ 2) = w ^ 2 -/ field_simp
    have := And.intro (par_Q rashba L (U 0) (U 1)).1 h3
    --> this : Integrable (qd rashba L ⇑(U 0) ⇑(U 1)) volume ∧ 0 ≤ Q rashba L ⇑(U 0) ⇑(U 1)
    simp only [U1, h4] at this
    --> this : Integrable (qd rashba L (fun w => F (w ^ 2) 0) fun w => F (w ^ 2) 1) volume ∧ 0 ≤ Q rashba L (fun w => F (w ^ 2) 0) fun w => F (w ^ 2) 1
    exact this
  refine ge_of_tendsto' (tendsto_integral_of_dominated_convergence _ (fun n => (key n).1.1)
    ((integrable_one_add_norm (by norm_num)).const_mul _)
    (fun n => .of_forall (qd_bound rashba L (f1 n).2.2 (g1 n).2.2)) ?_) fun n => (key n).2
  --> ⊢ ∀ᵐ (a : ℂ), Tendsto (fun n => qd rashba L (fun w => f n (w ^ 2)) (fun w => g n (w ^ 2)) a) atTop (𝓝 (qd rashba L (⇑u) (⇑v) a))
  filter_upwards [Measure.ae_ne volume 0] with w hw
  --> w : ℂ;  hw : w ≠ 0
  --> ⊢ Tendsto (fun n => qd rashba L (fun w => f n (w ^ 2)) (fun w => g n (w ^ 2)) w) atTop (𝓝 (qd rashba L (⇑u) (⇑v) w))
  refine tendsto_const_nhds.congr' ?_
  --> ⊢ (fun x => qd rashba L (⇑u) (⇑v) w) =ᶠ[atTop] fun n => …
  filter_upwards [f2 w hw, g2 w hw] with n h1 h2
  --> n : ℕ;  h1 : (fun w => f n (w ^ 2)) =ᶠ[𝓝 w] ⇑u;  h2 : (fun w => g n (w ^ 2)) =ᶠ[𝓝 w] ⇑v
  --> ⊢ qd rashba L (⇑u) (⇑v) w = qd rashba L (fun w => f n (w ^ 2)) (fun w => g n (w ^ 2)) w
  simp only [qd, h1.fderiv_eq, h2.fderiv_eq, h1.eq_of_nhds, h2.eq_of_nhds]

end BS
end

/-! ## 3. The channels

`K⁻¹` couples the Sturmians only along the chains `(p, q) → (q, p + 2)`, flipping the spin at each step.
So it is a sum of Jacobi matrices, and its sign is decided by their pivots. -/

noncomputable section
namespace BS
open Complex ComplexConjugate

/-- `x` and `y` may serve as consecutive pivots, at the Sturmians `(p, q)` and `(q, p + 2)`. -/
def Pivot (α L : ℝ) (p q : ℕ) (x y : ℝ) : Prop :=
  0 ≤ x ∧ 0 < y ∧ x + α ^ 2 * ((p + 1) * (p + 2)) / y ≤ L * (p + q + 1) - 2

lemma row_ge {α L p q s t} (h : Pivot α L p q s t) (x y : ℂ) :
    s * ‖x‖ ^ 2 - t * ‖y‖ ^ 2 ≤ row α L p q x y := by
  obtain ⟨-, h1, h2⟩ := h
  --> h1 : 0 < t;  h2 : s + α ^ 2 * ((↑p + 1) * (↑p + 2)) / t ≤ L * (↑p + ↑q + 1) - 2
  rw [← hop_sq] at h2
  --> h2 : s + α ^ 2 * hop p ^ 2 / t ≤ L * (↑p + ↑q + 1) - 2
  have h3 : 0 ≤ ‖α * hop p * x + t * y‖ ^ 2 / t := by positivity
  have h4 : ‖α * hop p * x + t * y‖ ^ 2 / t =
      α ^ 2 * hop p ^ 2 / t * ‖x‖ ^ 2 + 2 * α * hop p * (conj x * y).re + t * ‖y‖ ^ 2 := by
    re_im; field_simp; /-> ⊢ ((α * hop p - 0 ^ 2) * x.re - 0 * (α + hop p) * x.im + (t * y.re - 0 * y.im)) ^ 2 + ((α * hop p - 0 ^ 2) * x.im + 0 * x.re * (α + hop p) + (t * y.im + 0 * y.re)) ^ 2 = α * hop p * (α * hop p * (x.re ^ 2 + x.im ^ 2) + t * 2 * (x.re * y.re - -(x.im * y.im))) + t ^ 2 * (y.re ^ 2 + y.im ^ 2) -/ ring
  rw [row]
  --> ⊢ s * ‖x‖ ^ 2 - t * ‖y‖ ^ 2 ≤ (L * (↑p + ↑q + 1) - 2) * ‖x‖ ^ 2 + 2 * α * hop p * ((starRingEnd ℂ) x * y).re
  linarith [mul_le_mul_of_nonneg_right h2 (sq_nonneg ‖x‖)]

lemma shift_le (u : Sw) (T : ℕ × ℕ → ℝ) (L : ℝ) (h0 : ∀ i, 0 ≤ T i) (h1 : ∀ i, T i ≤ L * (i.1 + i.2 + 1))
    (j : ℕ × ℕ) : ∃ s, 0 ≤ s ∧
    HasSum (fun i => T i * ‖co u i.1 i.2‖ ^ 2 - T (i + j) * ‖co u (i + j).1 (i + j).2‖ ^ 2) s := by
  have h2 (i : ℕ × ℕ) : 0 ≤ T i * ‖co u i.1 i.2‖ ^ 2 := mul_nonneg (h0 i) (sq_nonneg _)
  have h := ((par_num u).2.summable.mul_left L).of_nonneg_of_le h2 fun i => by
    --> i : ℕ × ℕ  ⊢ T i * ‖co u i.1 i.2‖ ^ 2 ≤ L * ((↑i.1 + ↑i.2 + 1) * ‖co u i.1 i.2‖ ^ 2)
    rw [← mul_assoc]; /-> ⊢ T i * ‖co u i.1 i.2‖ ^ 2 ≤ L * (↑i.1 + ↑i.2 + 1) * ‖co u i.1 i.2‖ ^ 2 -/ exact mul_le_mul_of_nonneg_right (h1 i) (sq_nonneg _)
  --> h : Summable fun b => T b * ‖co u b.1 b.2‖ ^ 2
  exact ⟨_, sub_nonneg.2 (tsum_comp_le_tsum_of_inj h h2 (add_left_injective j)),
    h.hasSum.sub (h.comp_injective (add_left_injective j)).hasSum⟩

/-- Schur's test for `K⁻¹ ≥ 1`. -/
theorem schur_test {α L : ℝ} (T : ℕ → ℕ → ℝ) (h : ∀ p q, Pivot α L p q (T p q) (T q (p + 2)))
    (u v : Sw) : 0 ≤ Q α L u v := by
  have hb (p q : ℕ) : T p q ≤ L * (p + q + 1) := by
    obtain ⟨-, h1, h2⟩ := h p q
    --> h1 : 0 < T q (p + 2)
    --> h2 : T p q + α ^ 2 * ((↑p + 1) * (↑p + 2)) / T q (p + 2) ≤ L * (↑p + ↑q + 1) - 2
    have : 0 ≤ α ^ 2 * ((p + 1) * (p + 2)) / T q (p + 2) := by positivity
    linarith
  obtain ⟨a, a0, ha⟩ := shift_le u (fun i => T i.1 i.2) L (fun i => (h _ _).1) (fun i => hb _ _) (0, 2)
  --> a : ℝ;  a0 : 0 ≤ a
  --> ha : HasSum (fun i => T i.1 i.2 * ‖co u i.1 i.2‖ ^ 2 - T (i + (0, 2)).1 (i + (0, 2)).2 * ‖co u (i + (0, 2)).1 (i + (0, 2)).2‖ ^ 2) a
  obtain ⟨b, b0, hb⟩ := shift_le v (fun i => T i.2 i.1) L (fun i => (h _ _).1)
    (fun i => by linarith [hb i.2 i.1]) (2, 0)
  --> b : ℝ;  b0 : 0 ≤ b
  --> hb : HasSum (fun i => T i.2 i.1 * ‖co v i.1 i.2‖ ^ 2 - T (i + (2, 0)).2 (i + (2, 0)).1 * ‖co v (i + (2, 0)).1 (i + (2, 0)).2‖ ^ 2) b
  refine (add_nonneg a0 b0).trans (hasSum_le (fun ⟨p, q⟩ => ?_) (ha.add hb) (par_Q α L u v).2)
  --> x✝ : ℕ × ℕ;  p q : ℕ  ⊢ (long)
  have h1 := row_ge (h p q) (co u p q) (co v (p + 2) q)
  --> h1 : T p q * ‖co u p q‖ ^ 2 - T q (p + 2) * ‖co v (p + 2) q‖ ^ 2 ≤ row α L p q (co u p q) (co v (p + 2) q)
  --> ⊢ (long)
  have h2 := row_ge (α := -α) (L := L) (p := q) (q := p) (s := T q p) (t := T p (q + 2))
    (by simpa only [Pivot, neg_sq] using h q p) (co v p q) (co u p (q + 2))
  --> h2 : T q p * ‖co v p q‖ ^ 2 - T p (q + 2) * ‖co u p (q + 2)‖ ^ 2 ≤ row (-α) L q p (co v p q) (co u p (q + 2))
  --> ⊢ (long)
  simp only [Prod.mk_add_mk, add_zero]
  --> ⊢ T p q * ‖co u p q‖ ^ 2 - T p (q + 2) * ‖co u p (q + 2)‖ ^ 2 + (T q p * ‖co v p q‖ ^ 2 - T q (p + 2) * ‖co v (p + 2) q‖ ^ 2) ≤ row α L p q (co u p q) (co v (p + 2) q) + row (-α) L q p (co v p q) (co u p (q + 2))
  linarith

/-- The diagonal of the ground channel's Jacobi matrix. -/
def dd (L Z : ℝ) (l : ℕ) : ℝ := L * (2 * l + 1) - Z
/-- The square of its off-diagonal, without the factor `α²`. -/
def ee (l : ℕ) : ℝ := (2 * (l / 2 : ℕ) + 1) * (2 * (l / 2 : ℕ) + 2)

def Ground (p q : ℕ) : Prop := p % 2 = 0 ∧ (q = p ∨ q = p + 2)

/-- Every channel but the ground channel has pivots. -/
def Others (α L : ℝ) : Prop :=
  ∃ T : ℕ → ℕ → ℝ, ∀ p q, ¬Ground p q → Pivot α L p q (T p q) (T q (p + 2))

lemma others_of_finite {α L β : ℝ} (n : ℕ) (T : ℕ → ℕ → ℝ) (h0 : 0 < β) (h1 : α ^ 2 ≤ β ^ 2)
    (h2 : 2 ≤ (L - β) * (n + 1)) (hT : ∀ p q, ¬p + q < n → T p q = β * q)
    (h : ∀ p < n, ∀ q < n, Ground p q ∨ Pivot α L p q (T p q) (T q (p + 2))) : Others α L := by
  refine ⟨T, fun p q hg => ?_⟩
  --> p q : ℕ;  hg : ¬Ground p q  ⊢ Pivot α L p q (T p q) (T q (p + 2))
  by_cases hn : p + q < n
  --> hn : p + q < n
  · exact (h p (by omega) q (by omega)).resolve_left hg
  --> hn : ¬p + q < n
  rw [hT p q hn, hT q (p + 2) (by omega)]
  --> ⊢ Pivot α L p q (β * ↑q) (β * ↑(p + 2))
  refine ⟨by positivity, by positivity, ?_⟩
  --> ⊢ β * ↑q + α ^ 2 * ((↑p + 1) * (↑p + 2)) / (β * ↑(p + 2)) ≤ L * (↑p + ↑q + 1) - 2
  have h3 : (n : ℝ) ≤ p + q := by exact_mod_cast not_lt.1 hn
  have h4 : 0 < L - β := pos_of_mul_pos_left (two_pos.trans_le h2) (by positivity)
  have : β ^ 2 * ((p + 1) * (p + 2)) / (β * (p + 2 : ℕ)) = β * (p + 1) := by push_cast; /-> ⊢ β ^ 2 * ((↑p + 1) * (↑p + 2)) / (β * (↑p + 2)) = β * (↑p + 1) -/ field_simp
  grw [h1, this]
  --> ⊢ β * ↑q + β * (↑p + 1) ≤ L * (↑p + ↑q + 1) - 2
  nlinarith

theorem lower_of_pivots {α L ε : ℝ} (hε : 0 ≤ ε) (hO : Others α L) (t : ℕ → ℝ) (h0 : -ε ≤ t 0)
    (h : ∀ l, 0 < t (l + 1) ∧ t l + α ^ 2 * ee l / t (l + 1) ≤ dd L 2 l) (u v : Sw) :
    0 ≤ Q α (L + ε) u v := by
  classical
  obtain ⟨T, hT⟩ := hO
  --> T : ℕ → ℕ → ℝ;  hT : ∀ (p q : ℕ), ¬Ground p q → Pivot α L p q (T p q) (T q (p + 2))
  refine schur_test (fun p q => if Ground p q then t ((p + q) / 2) + ε else T p q) (fun p q => ?_) u v
  --> p q : ℕ
  --> ⊢ Pivot α (L + ε) p q (if Ground p q then t ((p + q) / 2) + ε else T p q) (if Ground q (p + 2) then t ((q + (p + 2)) / 2) + ε else T q (p + 2))
  have hg : Ground q (p + 2) ↔ Ground p q := by unfold Ground; /-> ⊢ q % 2 = 0 ∧ (p + 2 = q ∨ p + 2 = q + 2) ↔ p % 2 = 0 ∧ (q = p ∨ q = p + 2) -/ omega
  have hp : 0 ≤ ε * (p + q) := by positivity
  by_cases g : Ground p q <;> simp only [hg, g, if_true, if_false]
  --> g : Ground p q  ⊢ Pivot α (L + ε) p q (t ((p + q) / 2) + ε) (t ((q + (p + 2)) / 2) + ε)
  · obtain ⟨l, hl⟩ : ∃ l, p + q = 2 * l := ⟨(p + q) / 2, by unfold Ground at g; /-> g : p % 2 = 0 ∧ (q = p ∨ q = p + 2)  ⊢ p + q = 2 * ((p + q) / 2) -/ omega⟩
    have e1 : (p : ℝ) = 2 * (l / 2 : ℕ) := by norm_cast; unfold Ground at g; /-> g : p % 2 = 0 ∧ (q = p ∨ q = p + 2)  ⊢ p = 2 * (l / 2) -/ omega
    have e2 : (p : ℝ) + q = 2 * l := by exact_mod_cast hl
    rw [show (p + q) / 2 = l by omega, show (q + (p + 2)) / 2 = l + 1 by omega]
    --> ⊢ Pivot α (L + ε) p q (t l + ε) (t (l + 1) + ε)
    obtain ⟨h1, h2⟩ := h l
    --> h1 : 0 < t (l + 1);  h2 : t l + α ^ 2 * ee l / t (l + 1) ≤ dd L 2 l
    rw [ee, dd, ← e1, ← e2] at h2
    --> h2 : t l + α ^ 2 * ((↑p + 1) * (↑p + 2)) / t (l + 1) ≤ L * (↑p + ↑q + 1) - 2
    refine ⟨?_, by linarith, ?_⟩
    --> ⊢ 0 ≤ t l + ε
    · cases l with
      --> hl : p + q = 2 * 0;  e1 : ↑p = 2 * ↑(0 / 2);  e2 : ↑p + ↑q = 2 * ↑0;  h1 : 0 < t (0 + 1)
      --> h2 : t 0 + α ^ 2 * ((↑p + 1) * (↑p + 2)) / t (0 + 1) ≤ L * (↑p + ↑q + 1) - 2  ⊢ 0 ≤ t 0 + ε
      | zero => linarith
      --> hl : p + q = 2 * (l + 1);  e1 : ↑p = 2 * ↑((l + 1) / 2);  e2 : ↑p + ↑q = 2 * ↑(l + 1)
      --> h1 : 0 < t (l + 1 + 1)
      --> h2 : t (l + 1) + α ^ 2 * ((↑p + 1) * (↑p + 2)) / t (l + 1 + 1) ≤ L * (↑p + ↑q + 1) - 2
      --> ⊢ 0 ≤ t (l + 1) + ε
      | succ l => linarith [(h l).1]
    --> ⊢ t l + ε + α ^ 2 * ((↑p + 1) * (↑p + 2)) / (t (l + 1) + ε) ≤ (L + ε) * (↑p + ↑q + 1) - 2
    · have : α ^ 2 * ((p + 1) * (p + 2)) / (t (l + 1) + ε) ≤ α ^ 2 * ((p + 1) * (p + 2)) / t (l + 1) := by
        gcongr; /-> ⊢ t (l + 1) ≤ t (l + 1) + ε -/ linarith
      linarith
  --> g : ¬Ground p q  ⊢ Pivot α (L + ε) p q (T p q) (T q (p + 2))
  · obtain ⟨h1, h2, h3⟩ := hT p q g
    --> h1 : 0 ≤ T p q;  h2 : 0 < T q (p + 2)
    --> h3 : T p q + α ^ 2 * ((↑p + 1) * (↑p + 2)) / T q (p + 2) ≤ L * (↑p + ↑q + 1) - 2
    exact ⟨h1, h2, by linarith⟩

lemma Op_parity (a b c d s : ℂ) (u : Sw) (h : ∀ w, u (-w) = s * u w) (w : ℂ) :
    Op a b c d u (-w) = -s * Op a b c d u w := by
  have h1 : HasFDerivAt (fun w => u (-w)) _ w := (u.hasFDerivAt (-w)).comp w (hasFDerivAt_id w).neg
  --> h1 : HasFDerivAt (fun w => u (-w)) (fderiv ℝ (⇑u) (-w) ∘SL (-ContinuousLinearMap.id ℝ ℂ)) w
  simp only [h] at h1
  --> h1 : HasFDerivAt (fun w => s * u w) (fderiv ℝ (⇑u) (-w) ∘SL (-ContinuousLinearMap.id ℝ ℂ)) w
  have h2 (z : ℂ) : -fderiv ℝ u (-w) z = s * fderiv ℝ u w z := by
    simpa using congr($(h1.unique ((u.hasFDerivAt w).const_mul s)) z)
  simp only [Op_apply, h, map_neg]
  --> ⊢ (a * -w + b * -(starRingEnd ℂ) w) * (s * u w) + c * (fderiv ℝ (⇑u) (-w)) 1 + d * (fderiv ℝ (⇑u) (-w)) I = -s * ((a * w + b * (starRingEnd ℂ) w) * u w + c * (fderiv ℝ (⇑u) w) 1 + d * (fderiv ℝ (⇑u) w) I)
  linear_combination -c * h2 1 - d * h2 I

lemma st_parity (p q : ℕ) : ∀ w, st p q (-w) = (-1) ^ (p + q) * st p q w := by
  induction p with
  | zero =>
    --> ⊢ ∀ (w : ℂ), (st 0 q) (-w) = (-1) ^ (0 + q) * (st 0 q) w
    induction q with
    --> ⊢ ∀ (w : ℂ), (st 0 0) (-w) = (-1) ^ (0 + 0) * (st 0 0) w
    | zero => simp [st, gauss_apply]
    --> ih : ∀ (w : ℂ), (st 0 q) (-w) = (-1) ^ (0 + q) * (st 0 q) w
    --> ⊢ ∀ (w : ℂ), (st 0 (q + 1)) (-w) = (-1) ^ (0 + (q + 1)) * (st 0 (q + 1)) w
    | succ q ih => intro w; rw [st]; simp only [smul_apply, Bd, Op_parity _ _ _ _ _ _ ih, smul_eq_mul]; /-> w : ℂ  ⊢ (rt (q + 1))⁻¹ * (-(-1) ^ (0 + q) * ((Op 0 (1 / 2) (-1 / 2) (I / 2)) (st 0 q)) w) = (-1) ^ (0 + (q + 1)) * ((rt (q + 1))⁻¹ * ((Op 0 (1 / 2) (-1 / 2) (I / 2)) (st 0 q)) w) -/ ring
  --> ih : ∀ (w : ℂ), (st p q) (-w) = (-1) ^ (p + q) * (st p q) w
  --> ⊢ ∀ (w : ℂ), (st (p + 1) q) (-w) = (-1) ^ (p + 1 + q) * (st (p + 1) q) w
  | succ p ih => intro w; rw [st]; simp only [smul_apply, Ad, Op_parity _ _ _ _ _ _ ih, smul_eq_mul]; /-> w : ℂ  ⊢ (rt (p + 1))⁻¹ * (-(-1) ^ (p + q) * ((Op (1 / 2) 0 (-1 / 2) (-I / 2)) (st p q)) w) = (-1) ^ (p + 1 + q) * ((rt (p + 1))⁻¹ * ((Op (1 / 2) 0 (-1 / 2) (-I / 2)) (st p q)) w) -/ ring

lemma exists_state (x : ℕ → ℝ) (N j : ℕ) (h : ∀ k, N ≤ k → x k = 0) : ∃ u : Sw, (∀ w, u (-w) = u w) ∧
    (∀ k, co u (2 * k + 2 * j) (2 * k) = x k) ∧
    ∀ i ∉ Set.range (fun k => (2 * k + 2 * j, 2 * k)), co u i.1 i.2 = 0 := by
  have e (p q : ℕ) : co (∑ k ∈ Finset.range N, (x k : ℂ) • st (2 * k + 2 * j) (2 * k)) p q =
      ∑ k ∈ Finset.range N, x k * co (st (2 * k + 2 * j) (2 * k)) p q := by
    simp only [co, ip, map_sum, inner_sum, map_smul, inner_smul_right]
  refine ⟨∑ k ∈ Finset.range N, (x k : ℂ) • st (2 * k + 2 * j) (2 * k), fun w => ?_, fun k => ?_, fun i hi => ?_⟩
  --> w : ℂ
  --> ⊢ (∑ k ∈ Finset.range N, ↑(x k) • st (2 * k + 2 * j) (2 * k)) (-w) = (∑ k ∈ Finset.range N, ↑(x k) • st (2 * k + 2 * j) (2 * k)) w
  · simp [st_parity, pow_add]
  --> k : ℕ
  --> ⊢ co (∑ k ∈ Finset.range N, ↑(x k) • st (2 * k + 2 * j) (2 * k)) (2 * k + 2 * j) (2 * k) = ↑(x k)
  · rw [e]; /-> ⊢ ∑ k_1 ∈ Finset.range N, ↑(x k_1) * co (st (2 * k_1 + 2 * j) (2 * k_1)) (2 * k + 2 * j) (2 * k) = ↑(x k) -/ simp +contextual [co_st, h]
  --> i : ℕ × ℕ;  hi : i ∉ Set.range fun k => (2 * k + 2 * j, 2 * k)
  --> ⊢ co (∑ k ∈ Finset.range N, ↑(x k) • st (2 * k + 2 * j) (2 * k)) i.1 i.2 = 0
  · rw [e]
    --> ⊢ ∑ k ∈ Finset.range N, ↑(x k) * co (st (2 * k + 2 * j) (2 * k)) i.1 i.2 = 0
    refine Finset.sum_eq_zero fun k _ => ?_
    --> k : ℕ;  x✝ : k ∈ Finset.range N
    rw [co_st, if_neg fun h => hi ⟨k, (Prod.ext h.1 h.2).symm⟩, mul_zero]

theorem upper_of_pivots {α L δ : ℝ} (hδ : 0 ≤ δ) (N : ℕ) (t : ℕ → ℝ) (h0 : t 0 < δ) (hN : t N = dd L 2 N)
    (h : ∀ l < N, 0 < t (l + 1) ∧ t l = dd L 2 l - α ^ 2 * ee l / t (l + 1)) :
    ∃ u v : Sw, (∀ w, u (-w) = u w) ∧ (∀ w, v (-w) = v w) ∧ Q α (L - δ) u v < 0 := by
  obtain ⟨X, X0, X1⟩ : ∃ X : ℕ → ℝ, X 0 = 1 ∧ ∀ l, X (l + 1) =
      if l < N then -((-1) ^ l * α) * hop (2 * (l / 2)) * X l / t (l + 1) else 0 :=
    ⟨fun n => Nat.rec 1 (fun l x => if l < N then -((-1) ^ l * α) * hop (2 * (l / 2)) * x / t (l + 1) else 0) n,
      rfl, fun _ => rfl⟩
  have X2 (l : ℕ) (hl : N + 1 ≤ l) : X l = 0 := by
    obtain ⟨l, rfl⟩ : ∃ k, l = k + 1 := ⟨l - 1, by omega⟩
    --> ⊢ X (l + 1) = 0
    rw [X1, if_neg (by omega)]
  obtain ⟨u, u0, u1, u2⟩ := exists_state (fun k => X (2 * k)) (N + 1) 0 fun k hk => X2 _ (by omega)
  --> u : Sw;  u0 : ∀ (w : ℂ), u (-w) = u w;  u1 : ∀ (k : ℕ), co u (2 * k + 2 * 0) (2 * k) = ↑(X (2 * k))
  --> u2 : ∀ i ∉ Set.range fun k => (2 * k + 2 * 0, 2 * k), co u i.1 i.2 = 0
  obtain ⟨v, v0, v1, v2⟩ := exists_state (fun k => X (2 * k + 1)) (N + 1) 1 fun k hk => X2 _ (by omega)
  --> v : Sw;  v0 : ∀ (w : ℂ), v (-w) = v w
  --> v1 : ∀ (k : ℕ), co v (2 * k + 2 * 1) (2 * k) = ↑(X (2 * k + 1))
  --> v2 : ∀ i ∉ Set.range fun k => (2 * k + 2 * 1, 2 * k), co v i.1 i.2 = 0
  simp only [mul_zero, add_zero, mul_one] at u1 u2 v1 v2
  --> u1 : ∀ (k : ℕ), co u (2 * k) (2 * k) = ↑(X (2 * k))
  --> u2 : ∀ i ∉ Set.range fun k => (2 * k, 2 * k), co u i.1 i.2 = 0
  --> v1 : ∀ (k : ℕ), co v (2 * k + 2) (2 * k) = ↑(X (2 * k + 1))
  --> v2 : ∀ i ∉ Set.range fun k => (2 * k + 2, 2 * k), co v i.1 i.2 = 0
  refine ⟨u, v, u0, v0, ?_⟩
  --> ⊢ Q α (L - δ) ⇑u ⇑v < 0
  let r (l : ℕ) := row ((-1) ^ l * α) (L - δ) (2 * (l / 2)) (2 * ((l + 1) / 2)) (X l) (X (l + 1))
  have r1 : HasSum r (∑ l ∈ Finset.range (N + 1), r l) :=
    hasSum_sum_of_ne_finset_zero fun l hl => by simp [r, row, X2 l (by simpa using hl)]
  have r2 : ∀ l ∈ Finset.range (N + 1),
      r l = (t l * X l ^ 2 - t (l + 1) * X (l + 1) ^ 2) - δ * (2 * l + 1) * X l ^ 2 := fun l hl => by
    --> l : ℕ;  hl : l ∈ Finset.range (N + 1)
    --> ⊢ r l = t l * X l ^ 2 - t (l + 1) * X (l + 1) ^ 2 - δ * (2 * ↑l + 1) * X l ^ 2
    have e1 : ((2 * (l / 2) : ℕ) : ℝ) + (2 * ((l + 1) / 2) : ℕ) = 2 * l := by norm_cast; /-> ⊢ 2 * (l / 2) + 2 * ((l + 1) / 2) = 2 * l -/ omega
    have e2 : α ^ 2 * ee l = ((-1) ^ l * α) ^ 2 * hop (2 * (l / 2)) ^ 2 := by
      rw [hop_sq, mul_pow, pow_right_comm]; /-> ⊢ α ^ 2 * ee l = ((-1) ^ 2) ^ l * α ^ 2 * ((↑(2 * (l / 2)) + 1) * (↑(2 * (l / 2)) + 2)) -/ simp [ee]
    simp only [r, row, e1]
    --> ⊢ ((L - δ) * (2 * ↑l + 1) - 2) * ‖↑(X l)‖ ^ 2 + 2 * ((-1) ^ l * α) * hop (2 * (l / 2)) * ((starRingEnd ℂ) ↑(X l) * ↑(X (l + 1))).re = …
    re_im
    --> ⊢ ((L - δ) * (2 * ↑l + 1) - 2) * (X l * X l + 0 * 0) + … * (X l * X (l + 1) - -0 * 0) = …
    rw [X1]
    --> ⊢ … + … * ((X l * if l < N then -((-1) ^ l * α) * hop (2 * (l / 2)) * X l / t (l + 1) else 0) - -0 * 0) = t l * X l ^ 2 - t (l + 1) * (if l < N then -((-1) ^ l * α) * hop (2 * (l / 2)) * X l / t (l + 1) else 0) ^ 2 - δ * (2 * ↑l + 1) * X l ^ 2
    split_ifs with hl'
    --> hl' : l < N
    --> ⊢ … + … * (X l * (… / t (l + 1)) - -0 * 0) = t l * X l ^ 2 - t (l + 1) * (… / t (l + 1)) ^ 2 - δ * (2 * ↑l + 1) * X l ^ 2
    · obtain ⟨h1, h2⟩ := h l hl'
      --> h1 : 0 < t (l + 1);  h2 : t l = dd L 2 l - α ^ 2 * ee l / t (l + 1)
      rw [h2, e2, dd]; field_simp; /-> ⊢ ((L - δ) * (2 * ↑l + 1) - 2) * (X l ^ 2 + 0 ^ 2) * t (l + 1) + 2 * (-1) ^ l * α * hop (2 * (l / 2)) * (-(X l ^ 2 * (-1) ^ l * α * hop (2 * (l / 2))) - -(0 ^ 2 * t (l + 1))) = X l ^ 2 * (t (l + 1) * (L * (2 * ↑l + 1) - 2) - ((-1) ^ l) ^ 2 * α ^ 2 * hop (2 * (l / 2)) ^ 2 - ((-1) ^ l) ^ 2 * α ^ 2 * hop (2 * (l / 2)) ^ 2 - δ * (2 * ↑l + 1) * t (l + 1)) -/ ring
    --> hl' : ¬l < N
    --> ⊢ … + … * (X l * 0 - -0 * 0) = t l * X l ^ 2 - t (l + 1) * 0 ^ 2 - δ * (2 * ↑l + 1) * X l ^ 2
    · obtain rfl : l = N := by simp at hl; /-> hl : l ≤ N -/ omega
      rw [hN, dd]; /-> ⊢ … = (L * (2 * ↑l + 1) - 2) * X l ^ 2 - t (l + 1) * 0 ^ 2 - δ * (2 * ↑l + 1) * X l ^ 2 -/ ring
  have he := (r1.summable.comp_injective (i := fun k => 2 * k) fun a b h => by simpa using h).hasSum
  --> he : HasSum (r ∘ fun k => 2 * k) (∑' (b : ℕ), (r ∘ fun k => 2 * k) b)
  have ho := (r1.summable.comp_injective (i := fun k => 2 * k + 1) fun a b h => by simpa using h).hasSum
  --> ho : HasSum (r ∘ fun k => 2 * k + 1) (∑' (b : ℕ), (r ∘ fun k => 2 * k + 1) b)
  have : Q α (L - δ) u v = ∑ l ∈ Finset.range (N + 1), r l := by
    rw [r1.unique (HasSum.even_add_odd (f := r) he ho)]
    --> ⊢ Q α (L - δ) ⇑u ⇑v = ∑' (b : ℕ), (r ∘ fun k => 2 * k) b + ∑' (b : ℕ), (r ∘ fun k => 2 * k + 1) b
    refine (par_Q α (L - δ) u v).2.unique (HasSum.add ?_ ?_)
    --> ⊢ HasSum (fun i => row α (L - δ) i.1 i.2 (co u i.1 i.2) (co v (i.1 + 2) i.2)) (∑' (b : ℕ), (r ∘ fun k => 2 * k) b)
    · refine (Function.Injective.hasSum_iff (g := fun k => (2 * k, 2 * k))
        (fun a b h => by simpa using h) fun i hi => by simp [row, u2 i hi]).1 (he.congr_fun fun k => ?_)
      --> k : ℕ  ⊢ (… ∘ fun k => (2 * k, 2 * k)) k = (r ∘ fun k => 2 * k) k
      simp [r, u1, v1, show (2 * k + 1) / 2 = k by omega]
    --> ⊢ HasSum (fun i => row (-α) (L - δ) i.2 i.1 (co v i.1 i.2) (co u i.1 (i.2 + 2))) (∑' (b : ℕ), (r ∘ fun k => 2 * k + 1) b)
    · refine (Function.Injective.hasSum_iff (g := fun k => (2 * k + 2, 2 * k))
        (fun a b h => by simpa using h) fun i hi => by simp [row, v2 i hi]).1 (ho.congr_fun fun k => ?_)
      --> k : ℕ  ⊢ (… ∘ fun k => (2 * k + 2, 2 * k)) k = (r ∘ fun k => 2 * k + 1) k
      have := u1 (k + 1)
      --> this : co u (2 * (k + 1)) (2 * (k + 1)) = ↑(X (2 * (k + 1)))
      simp only [mul_add, mul_one] at this
      --> this : co u (2 * k + 2) (2 * k + 2) = ↑(X (2 * k + 2))
      simp [r, this, v1, show (2 * k + 1) / 2 = k by omega, show (2 * k + 1 + 1) / 2 = k + 1 by omega,
        pow_succ, mul_add]
  rw [this, Finset.sum_congr rfl r2, Finset.sum_sub_distrib, Finset.sum_range_sub' (fun l => t l * X l ^ 2),
    Finset.sum_range_succ', X0, X2 _ le_rfl]
  --> ⊢ t 0 * 1 ^ 2 - t (N + 1) * 0 ^ 2 - (∑ k ∈ Finset.range N, δ * (2 * ↑(k + 1) + 1) * X (k + 1) ^ 2 + δ * (2 * ↑0 + 1) * 1 ^ 2) < 0
  have : 0 ≤ ∑ l ∈ Finset.range N, δ * (2 * (l + 1 : ℕ) + 1) * X (l + 1) ^ 2 := by positivity
  rw [Nat.cast_zero]
  --> ⊢ t 0 * 1 ^ 2 - t (N + 1) * 0 ^ 2 - (… + δ * (2 * 0 + 1) * 1 ^ 2) < 0
  linarith

/-! ## 4. The ground channel's continued fraction -/

/-- The pivot at level `l`, if the pivot `n` levels further on is `t`. -/
def cf (L Z A : ℝ) : ℕ → ℕ → ℝ → ℝ
  | _, 0, t => t
  | l, n + 1, t => dd L Z l - A * ee l / cf L Z A (l + 1) n t

/-- A floor under the pivots. -/
def tau (c : ℝ) (l : ℕ) : ℝ := c * (2 * ((l + 1) / 2 : ℕ) - 1)

lemma tau_succ (c : ℝ) (l : ℕ) : tau c (l + 1) = c * (2 * (l / 2 : ℕ) + 1) := by
  rw [tau, show (l + 1 + 1) / 2 = l / 2 + 1 by omega]; push_cast; /-> ⊢ c * (2 * (↑(l / 2) + 1) - 1) = c * (2 * ↑(l / 2) + 1) -/ ring

structure Slope (L Z A c : ℝ) : Prop where
  hA : 0 ≤ A
  hc : 0 < c
  h1 : c + A / c ≤ 2 * L
  h2 : c + 2 * (A / c) ≤ 3 * L - Z
  h3 : A / c ≤ L

section
variable {L Z A c : ℝ}

lemma cf_add (l n m : ℕ) (t : ℝ) : cf L Z A l (n + m) t = cf L Z A l n (cf L Z A (l + n) m t) := by
  induction n generalizing l with
  --> ⊢ cf L Z A l (0 + m) t = cf L Z A l 0 (cf L Z A (l + 0) m t)
  | zero => simp [cf]
  --> ih : ∀ (l : ℕ), cf L Z A l (n + m) t = cf L Z A l n (cf L Z A (l + n) m t)
  --> ⊢ cf L Z A l (n + 1 + m) t = cf L Z A l (n + 1) (cf L Z A (l + (n + 1)) m t)
  | succ n ih => rw [Nat.add_right_comm, cf, cf, ih, Nat.add_right_comm, Nat.add_assoc]

lemma Slope.pos (h : Slope L Z A c) (l : ℕ) : 0 < tau c (l + 1) := by
  have := h.hc; rw [tau_succ]; /-> this : 0 < c  ⊢ 0 < c * (2 * ↑(l / 2) + 1) -/ positivity

lemma Slope.ee_nonneg (h : Slope L Z A c) (l : ℕ) : 0 ≤ A * ee l := by
  have := h.hA; rw [ee]; /-> this : 0 ≤ A  ⊢ 0 ≤ A * ((2 * ↑(l / 2) + 1) * (2 * ↑(l / 2) + 2)) -/ positivity

lemma Slope.step (h : Slope L Z A c) {l : ℕ} (hl : 0 < l) :
    tau c l + A * ee l / tau c (l + 1) ≤ dd L Z l := by
  obtain ⟨-, hc, h1, h2, h3⟩ := h
  --> hc : 0 < c;  h1 : c + A / c ≤ 2 * L;  h2 : c + 2 * (A / c) ≤ 3 * L - Z;  h3 : A / c ≤ L
  have : A * ee l / tau c (l + 1) = A / c * (2 * (l / 2 : ℕ) + 2) := by rw [tau_succ, ee]; /-> ⊢ A * ((2 * ↑(l / 2) + 1) * (2 * ↑(l / 2) + 2)) / (c * (2 * ↑(l / 2) + 1)) = A / c * (2 * ↑(l / 2) + 2) -/ field_simp
  rw [this, tau, dd]
  --> ⊢ c * (2 * ↑((l + 1) / 2) - 1) + A / c * (2 * ↑(l / 2) + 2) ≤ L * (2 * ↑l + 1) - Z
  obtain ⟨k, rfl | rfl⟩ := Nat.even_or_odd' l
  --> k : ℕ;  hl : 0 < 2 * k;  this : A * ee (2 * k) / tau c (2 * k + 1) = A / c * (2 * ↑(2 * k / 2) + 2)
  --> ⊢ c * (2 * ↑((2 * k + 1) / 2) - 1) + A / c * (2 * ↑(2 * k / 2) + 2) ≤ L * (2 * ↑(2 * k) + 1) - Z
  · have : (1 : ℝ) ≤ k := by norm_cast; /-> ⊢ 1 ≤ k -/ omega
    rw [show (2 * k + 1) / 2 = k by omega, show 2 * k / 2 = k by omega]; push_cast; /-> ⊢ c * (2 * ↑k - 1) + A / c * (2 * ↑k + 2) ≤ L * (2 * (2 * ↑k) + 1) - Z -/ nlinarith
  --> k : ℕ;  hl : 0 < 2 * k + 1
  --> this : A * ee (2 * k + 1) / tau c (2 * k + 1 + 1) = A / c * (2 * ↑((2 * k + 1) / 2) + 2)
  --> ⊢ c * (2 * ↑((2 * k + 1 + 1) / 2) - 1) + A / c * (2 * ↑((2 * k + 1) / 2) + 2) ≤ L * (2 * ↑(2 * k + 1) + 1) - Z
  · have : (0 : ℝ) ≤ k := k.cast_nonneg
    rw [show (2 * k + 1) / 2 = k by omega, show (2 * k + 1 + 1) / 2 = k + 1 by omega]; push_cast; /-> ⊢ c * (2 * (↑k + 1) - 1) + A / c * (2 * ↑k + 2) ≤ L * (2 * (2 * ↑k + 1) + 1) - Z -/ nlinarith

lemma Slope.floor (h : Slope L Z A c) {l n : ℕ} {t : ℝ} (hl : 0 < l) (ht : tau c (l + n) ≤ t) :
    tau c l ≤ cf L Z A l n t := by
  induction n generalizing l with
  --> ht : tau c (l + 0) ≤ t  ⊢ tau c l ≤ cf L Z A l 0 t
  | zero => exact ht
  | succ n ih =>
    --> ih : ∀ {l : ℕ}, 0 < l → tau c (l + n) ≤ t → tau c l ≤ cf L Z A l n t;  ht : tau c (l + (n + 1)) ≤ t
    --> ⊢ tau c l ≤ cf L Z A l (n + 1) t
    have := div_le_div_of_nonneg_left (h.ee_nonneg l) (h.pos l) (ih l.succ_pos (by rwa [Nat.succ_add]))
    --> this : A * ee l / cf L Z A (l + 1) n t ≤ A * ee l / tau c (l + 1)
    rw [cf]; /-> ⊢ tau c l ≤ dd L Z l - A * ee l / cf L Z A (l + 1) n t -/ linarith [h.step hl]

lemma Slope.cf_pos (h : Slope L Z A c) {l n : ℕ} {t : ℝ} (ht : tau c (l + (n + 1)) ≤ t) :
    0 < cf L Z A (l + 1) n t := (h.pos l).trans_le (h.floor l.succ_pos (by rwa [Nat.succ_add]))

lemma Slope.ceil (h : Slope L Z A c) {l n : ℕ} {t : ℝ} (ht : tau c (l + (n + 1)) ≤ t) :
    cf L Z A l (n + 1) t ≤ dd L Z l := sub_le_self _ (div_nonneg (h.ee_nonneg l) (h.cf_pos ht).le)

/-- How much an error at level `l` can matter at level 0. -/
def wt (A c : ℝ) (l : ℕ) : ℝ := (l + 1) ^ 2 * (A / c ^ 2) ^ l

lemma Slope.wt_nonneg (h : Slope L Z A c) (l : ℕ) : 0 ≤ wt A c l := by
  have := h.hA; rw [wt]; /-> this : 0 ≤ A  ⊢ 0 ≤ (↑l + 1) ^ 2 * (A / c ^ 2) ^ l -/ positivity

lemma Slope.lip (h : Slope L Z A c) {l : ℕ} {s t : ℝ} (hs : 0 < l → tau c l ≤ s) (ht : 0 < l → tau c l ≤ t) :
    |cf L Z A 0 l s - cf L Z A 0 l t| ≤ wt A c l * |s - t| := by
  induction l generalizing s t with
  --> hs : 0 < 0 → tau c 0 ≤ s;  ht : 0 < 0 → tau c 0 ≤ t
  --> ⊢ |cf L Z A 0 0 s - cf L Z A 0 0 t| ≤ wt A c 0 * |s - t|
  | zero => simp [cf, wt]
  | succ l ih =>
    --> ih : ∀ {s t : ℝ}, (0 < l → tau c l ≤ s) → (0 < l → tau c l ≤ t) → |cf L Z A 0 l s - cf L Z A 0 l t| ≤ wt A c l * |s - t|
    --> hs : 0 < l + 1 → tau c (l + 1) ≤ s;  ht : 0 < l + 1 → tau c (l + 1) ≤ t
    --> ⊢ |cf L Z A 0 (l + 1) s - cf L Z A 0 (l + 1) t| ≤ wt A c (l + 1) * |s - t|
    replace hs := hs l.succ_pos
    --> hs : tau c (l + 1) ≤ s
    replace ht := ht l.succ_pos
    --> ht : tau c (l + 1) ≤ t
    rw [cf_add, cf_add, zero_add]
    --> ⊢ |cf L Z A 0 l (cf L Z A l 1 s) - cf L Z A 0 l (cf L Z A l 1 t)| ≤ wt A c (l + 1) * |s - t|
    refine (ih (fun hl => h.floor hl hs) fun hl => h.floor hl ht).trans ?_
    --> ⊢ wt A c l * |cf L Z A l 1 s - cf L Z A l 1 t| ≤ wt A c (l + 1) * |s - t|
    have h0 := h.pos l
    --> h0 : 0 < tau c (l + 1)
    have s0 := h0.trans_le hs
    --> s0 : 0 < s
    have t0 := h0.trans_le ht
    --> t0 : 0 < t
    have e0 := h.ee_nonneg l
    --> e0 : 0 ≤ A * ee l
    have w0 := h.wt_nonneg l
    --> w0 : 0 ≤ wt A c l
    have hA := h.hA
    --> hA : 0 ≤ A
    have hc := h.hc
    --> hc : 0 < c
    have : cf L Z A l 1 s - cf L Z A l 1 t = A * ee l / (s * t) * (s - t) := by
      simp only [cf]; field_simp; /-> ⊢ (dd L Z l * s - A * ee l) * t - s * (dd L Z l * t - A * ee l) = A * ee l * (s - t) -/ ring
    rw [this, abs_mul, abs_of_nonneg (by positivity), ← mul_assoc]
    --> ⊢ wt A c l * (A * ee l / (s * t)) * |s - t| ≤ wt A c (l + 1) * |s - t|
    gcongr
    --> ⊢ wt A c l * (A * ee l / (s * t)) ≤ wt A c (l + 1)
    calc _ ≤ wt A c l * (A * ee l / (tau c (l + 1) * tau c (l + 1))) := by gcongr
      _ = (l + 1) ^ 2 * (2 * (l / 2 : ℕ) + 2) / (2 * (l / 2 : ℕ) + 1) * (A / c ^ 2) ^ (l + 1) := by
        rw [wt, ee, tau_succ, pow_succ _ l]; /-> ⊢ (↑l + 1) ^ 2 * (A / c ^ 2) ^ l * (A * ((2 * ↑(l / 2) + 1) * (2 * ↑(l / 2) + 2)) / (c * (2 * ↑(l / 2) + 1) * (c * (2 * ↑(l / 2) + 1)))) = … * ((A / c ^ 2) ^ l * (A / c ^ 2)) -/ field_simp
      _ ≤ _ := by
        rw [wt]; gcongr
        --> ⊢ (↑l + 1) ^ 2 * (2 * ↑(l / 2) + 2) / (2 * ↑(l / 2) + 1) ≤ (↑(l + 1) + 1) ^ 2
        have : (l : ℝ) ≤ 2 * (l / 2 : ℕ) + 1 := by norm_cast; /-> ⊢ l ≤ 2 * (l / 2) + 1 -/ omega
        have l0 : (0 : ℝ) ≤ l := l.cast_nonneg
        have l1 : (0 : ℝ) ≤ (l / 2 : ℕ) := Nat.cast_nonneg _
        rw [div_le_iff₀ (by positivity)]; push_cast; /-> ⊢ (↑l + 1) ^ 2 * (2 * ↑(l / 2) + 2) ≤ (↑l + 1 + 1) ^ 2 * (2 * ↑(l / 2) + 1) -/ nlinarith
end

/-- If the first pivot is tiny whatever the tail does, the Birman–Schwinger norm crosses 1 near `L`.
The pivots are scaled by `b`, which makes the coefficients whole numbers. -/
theorem enclosure {L a b c ε : ℝ} {N : ℕ} (hb : 1 ≤ b) (hα : rashba = a / b) (hε : 0 < ε) (hL : 2 * ε < L)
    (hN : 0 < N) (hO : Others rashba L) (h : Slope (b * L) (2 * b) (a ^ 2) c)
    (H : ∀ t, tau c N ≤ t → t ≤ dd (b * L) (2 * b) N → |cf (b * L) (2 * b) (a ^ 2) 0 N t| ≤ ε) :
    Claim (-(L + ε) ^ 2 / 2) ∧ ¬Claim (-(L - 2 * ε) ^ 2 / 2) := by
  have b0 : 0 < b := by linarith
  have h1 : tau c N ≤ dd (b * L) (2 * b) N := by
    linarith [h.step hN, div_nonneg (h.ee_nonneg N) (h.pos N).le]
  have sc (l : ℕ) (t : ℝ) : dd L 2 l - rashba ^ 2 * ee l / (t / b) =
      (dd (b * L) (2 * b) l - a ^ 2 * ee l / t) / b := by
    rw [hα, dd, dd]; by_cases t0 : t = 0
    --> t0 : t = 0
    --> ⊢ L * (2 * ↑l + 1) - 2 - (a / b) ^ 2 * ee l / (t / b) = (b * L * (2 * ↑l + 1) - 2 * b - a ^ 2 * ee l / t) / b
    · simp [t0]; /-> ⊢ L * (2 * ↑l + 1) - 2 = (b * L * (2 * ↑l + 1) - 2 * b) / b -/ field_simp
    --> t0 : ¬t = 0
    --> ⊢ L * (2 * ↑l + 1) - 2 - (a / b) ^ 2 * ee l / (t / b) = (b * L * (2 * ↑l + 1) - 2 * b - a ^ 2 * ee l / t) / b
    · field_simp
  constructor
  --> ⊢ Claim (-(L + ε) ^ 2 / 2)
  · let t (l : ℕ) := cf (b * L) (2 * b) (a ^ 2) l (N - l) (tau c (l + (N - l)))
    refine birman_schwinger (by linarith) (lower_of_pivots hε.le hO (fun l => t l / b) ?_ fun l => ?_)
    --> ⊢ -ε ≤ t 0 / b
    · have := (abs_le.1 (H _ le_rfl h1)).1
      --> this : -ε ≤ cf (b * L) (2 * b) (a ^ 2) 0 N (tau c N)
      rw [le_div_iff₀ b0]; simp only [t, Nat.sub_zero, zero_add]; /-> ⊢ -ε * b ≤ cf (b * L) (2 * b) (a ^ 2) 0 N (tau c N) -/ nlinarith
    --> l : ℕ  ⊢ 0 < t (l + 1) / b ∧ t l / b + rashba ^ 2 * ee l / (t (l + 1) / b) ≤ dd L 2 l
    · refine ⟨div_pos ((h.pos l).trans_le (h.floor l.succ_pos le_rfl)) b0, ?_⟩
      --> ⊢ t l / b + rashba ^ 2 * ee l / (t (l + 1) / b) ≤ dd L 2 l
      rw [← le_sub_iff_add_le, sc]
      --> ⊢ t l / b ≤ (dd (b * L) (2 * b) l - a ^ 2 * ee l / t (l + 1)) / b
      gcongr
      --> ⊢ t l ≤ dd (b * L) (2 * b) l - a ^ 2 * ee l / t (l + 1)
      simp only [t]
      --> ⊢ cf (b * L) (2 * b) (a ^ 2) l (N - l) (tau c (l + (N - l))) ≤ dd (b * L) (2 * b) l - a ^ 2 * ee l / cf (b * L) (2 * b) (a ^ 2) (l + 1) (N - (l + 1)) (tau c (l + 1 + (N - (l + 1))))
      by_cases hl : l < N
      --> hl : l < N
      · rw [show l + 1 + (N - (l + 1)) = l + (N - l) by omega, show N - l = N - (l + 1) + 1 by omega, cf]
      --> hl : ¬l < N
      · rw [show N - l = 0 by omega, show N - (l + 1) = 0 by omega]
        --> ⊢ cf (b * L) (2 * b) (a ^ 2) l 0 (tau c (l + 0)) ≤ dd (b * L) (2 * b) l - a ^ 2 * ee l / cf (b * L) (2 * b) (a ^ 2) (l + 1) 0 (tau c (l + 1 + 0))
        exact le_sub_iff_add_le.2 (h.step (by omega))
  --> ⊢ ¬Claim (-(L - 2 * ε) ^ 2 / 2)
  · intro hC
    --> hC : Claim (-(L - 2 * ε) ^ 2 / 2)  ⊢ False
    obtain ⟨u, v, hu, hv, hQ⟩ := upper_of_pivots (α := rashba) (L := L) (δ := 2 * ε) (by positivity) N
      (fun l => cf (b * L) (2 * b) (a ^ 2) l (N - l) (dd (b * L) (2 * b) N) / b)
      (by have := (abs_le.1 (H _ h1 le_rfl)).2
          --> this : cf (b * L) (2 * b) (a ^ 2) 0 N (dd (b * L) (2 * b) N) ≤ ε
          --> ⊢ cf (b * L) (2 * b) (a ^ 2) 0 (N - 0) (dd (b * L) (2 * b) N) / b < 2 * ε
          rw [div_lt_iff₀ b0, Nat.sub_zero]; /-> ⊢ cf (b * L) (2 * b) (a ^ 2) 0 N (dd (b * L) (2 * b) N) < 2 * ε * b -/ nlinarith)
      (by simp only [Nat.sub_self, cf, dd]; /-> ⊢ (b * L * (2 * ↑N + 1) - 2 * b) / b = L * (2 * ↑N + 1) - 2 -/ field_simp)
      fun l hl => ⟨div_pos (h.cf_pos (by rwa [show l + (N - (l + 1) + 1) = N by omega])) b0, by
        --> l : ℕ;  hl : l < N
        --> ⊢ cf (b * L) (2 * b) (a ^ 2) l (N - l) (dd (b * L) (2 * b) N) / b = dd L 2 l - rashba ^ 2 * ee l / (cf (b * L) (2 * b) (a ^ 2) (l + 1) (N - (l + 1)) (dd (b * L) (2 * b) N) / b)
        rw [sc, show N - l = N - (l + 1) + 1 by omega, cf]⟩
    --> u v : Sw;  hu : ∀ (w : ℂ), u (-w) = u w;  hv : ∀ (w : ℂ), v (-w) = v w
    --> hQ : Q rashba (L - 2 * ε) ⇑u ⇑v < 0
    exact hQ.not_ge (birman_schwinger_converse (by linarith) hC u v hu hv)

end BS
end

/-! ## 5. Long numbers

What the digit-by-digit computations of `numerics.py` say about the continued fraction. -/

noncomputable section
namespace BS
open Numerics hiding slope diag
open Finset hiding diag

def val (n : ℕ) (f : ℕ → ℝ) : ℝ := ∑ d ∈ range n, f d * Xp d
def nrm (n : ℕ) (f : ℕ → ℝ) : ℝ := ∑ d ∈ range n, |f d|
def cnv (f g : ℕ → ℝ) (d : ℕ) : ℝ := ∑ i ∈ range (d + 1), f i * g (d - i)

lemma B_ge : 1 ≤ B := one_le_pow₀ one_le_two
lemma X_pos : 0 < X := one_div_pos.2 (one_pos.trans_le B_ge)
lemma Xp_pos (d : ℕ) : 0 < Xp d := pow_pos X_pos d
lemma Xp_zero : Xp 0 = 1 := pow_zero X
lemma Xp_add (a b : ℕ) : Xp (a + b) = Xp a * Xp b := pow_add X a b
lemma Xp_le {a b : ℕ} (h : a ≤ b) : Xp b ≤ Xp a :=
  pow_le_pow_of_le_one X_pos.le (div_le_self zero_le_one B_ge) h
lemma eps_pos : 0 < eps := one_div_pos.2 (pow_pos two_pos goal)

lemma nrm_nonneg (n : ℕ) (f : ℕ → ℝ) : 0 ≤ nrm n f := sum_nonneg fun _ _ => abs_nonneg _
lemma nrm_mono {k n : ℕ} (h : k ≤ n) (f : ℕ → ℝ) : nrm k f ≤ nrm n f :=
  sum_le_sum_of_subset_of_nonneg (range_mono h) fun _ _ _ => abs_nonneg _

lemma val_trunc {k n : ℕ} (h : k ≤ n) (f : ℕ → ℝ) : |val k f - val n f| ≤ nrm n f * Xp k := by
  induction n, h using Nat.le_induction with
  --> ⊢ |val k f - val k f| ≤ nrm k f * Xp k
  | base => simpa using mul_nonneg (nrm_nonneg k f) (Xp_pos k).le
  | succ n h ih =>
    --> ih : |val k f - val n f| ≤ nrm n f * Xp k  ⊢ |val k f - val (n + 1) f| ≤ nrm (n + 1) f * Xp k
    simp only [val, nrm, sum_range_succ, ← sub_sub, add_mul] at ih ⊢
    --> ih : |∑ d ∈ range k, f d * Xp d - ∑ d ∈ range n, f d * Xp d| ≤ (∑ d ∈ range n, |f d|) * Xp k
    --> ⊢ |∑ d ∈ range k, f d * Xp d - ∑ d ∈ range n, f d * Xp d - f n * Xp n| ≤ (∑ d ∈ range n, |f d|) * Xp k + |f n| * Xp k
    refine (abs_sub _ _).trans (add_le_add ih ?_)
    --> ⊢ |f n * Xp n| ≤ |f n| * Xp k
    rw [abs_mul, abs_of_pos (Xp_pos n)]
    --> ⊢ |f n| * Xp n ≤ |f n| * Xp k
    exact mul_le_mul_of_nonneg_left (Xp_le h) (abs_nonneg _)

lemma val_le (n : ℕ) (f : ℕ → ℝ) : |val n f| ≤ nrm n f := by
  simpa [val, Xp_zero] using val_trunc n.zero_le f

lemma val_sub (n : ℕ) (f g : ℕ → ℝ) : ∑ d ∈ range n, (f d - g d) * Xp d = val n f - val n g := by
  simp [val, sub_mul]

lemma val_cnv (n : ℕ) (f g : ℕ → ℝ) : |val n (cnv f g) - val n f * val n g| ≤ nrm n f * nrm n g * Xp n := by
  have : val n (cnv f g) = ∑ i ∈ range n, f i * Xp i * val (n - i) g := by
    simp only [val, cnv, mul_sum, sum_mul]
    --> ⊢ ∑ d ∈ range n, ∑ i ∈ range (d + 1), f i * g (d - i) * Xp d = ∑ i ∈ range n, ∑ i_1 ∈ range (n - i), f i * Xp i * (g i_1 * Xp i_1)
    rw [← sum_range_diag_flip]
    --> ⊢ … = ∑ m ∈ range n, ∑ k ∈ range (m + 1), f k * Xp k * (g (m - k) * Xp (m - k))
    refine sum_congr rfl fun d _ => sum_congr rfl fun i hi => ?_
    --> d : ℕ;  x✝ : d ∈ range n;  i : ℕ;  hi : i ∈ range (d + 1)
    --> ⊢ f i * g (d - i) * Xp d = f i * Xp i * (g (d - i) * Xp (d - i))
    obtain ⟨j, rfl⟩ := Nat.exists_eq_add_of_le (mem_range_succ_iff.1 hi)
    --> j : ℕ;  x✝ : i + j ∈ range n;  hi : i ∈ range (i + j + 1)
    --> ⊢ f i * g (i + j - i) * Xp (i + j) = f i * Xp i * (g (i + j - i) * Xp (i + j - i))
    rw [Nat.add_sub_cancel_left, Xp_add]; /-> ⊢ f i * g j * (Xp i * Xp j) = f i * Xp i * (g j * Xp j) -/ ring
  rw [this, val.eq_1 n f, nrm, sum_mul, sum_mul, sum_mul, ← sum_sub_distrib]
  --> ⊢ |∑ x ∈ range n, (f x * Xp x * val (n - x) g - f x * Xp x * val n g)| ≤ ∑ i ∈ range n, |f i| * nrm n g * Xp n
  refine (abs_sum_le_sum_abs _ _).trans (sum_le_sum fun i hi => ?_)
  --> i : ℕ;  hi : i ∈ range n
  --> ⊢ |f i * Xp i * val (n - i) g - f i * Xp i * val n g| ≤ |f i| * nrm n g * Xp n
  have h0 := Xp_pos i
  --> h0 : 0 < Xp i
  have h1 : Xp n = Xp i * Xp (n - i) := by rw [← Xp_add, Nat.add_sub_cancel' (mem_range.1 hi).le]
  rw [← mul_sub, abs_mul, abs_mul, abs_of_pos h0, h1]
  --> ⊢ |f i| * Xp i * |val (n - i) g - val n g| ≤ |f i| * nrm n g * (Xp i * Xp (n - i))
  grw [val_trunc (Nat.sub_le n i)]
  --> ⊢ |f i| * Xp i * (nrm n g * Xp (n - i)) ≤ |f i| * nrm n g * (Xp i * Xp (n - i))
  linarith

lemma sum_blocks (P q : ℕ) (f : ℕ → ℝ) :
    ∑ x ∈ range (P * q), f x = ∑ i ∈ range q, ∑ a ∈ range P, f (P * i + a) := by
  induction q with
  | zero => simp
  | succ q ih => rw [Nat.mul_succ, sum_range_add, ih, sum_range_succ]

def piece (P : ℕ) (f g : ℕ → ℝ) (b r : ℕ) : ℝ := ∑ i ∈ range b, ∑ a ∈ range P, ∑ c ∈ range P,
  if a + c = r then f (P * i + a) * g (P * (b - 1 - i) + c) else 0

lemma piece_add (P q r : ℕ) (hr : r < P) (f g : ℕ → ℝ) :
    piece P f g (q + 1) r + piece P f g q (r + P) = cnv f g (P * q + r) := by
  have h1 : piece P f g (q + 1) r = ∑ i ∈ range (q + 1), ∑ a ∈ range P,
      if a ≤ r then f (P * i + a) * g (P * q + r - (P * i + a)) else 0 := by
    refine sum_congr rfl fun i hi => sum_congr rfl fun a _ => ?_
    --> i : ℕ;  hi : i ∈ range (q + 1);  a : ℕ;  x✝ : a ∈ range P
    --> ⊢ (∑ c ∈ range P, if a + c = r then f (P * i + a) * g (P * (q + 1 - 1 - i) + c) else 0) = …
    obtain ⟨j, rfl⟩ := Nat.exists_eq_add_of_le (mem_range_succ_iff.1 hi)
    --> j : ℕ;  hi : i ∈ range (i + j + 1)
    --> ⊢ (∑ c ∈ range P, if a + c = r then f (P * i + a) * g (P * (i + j + 1 - 1 - i) + c) else 0) = if a ≤ r then f (P * i + a) * g (P * (i + j) + r - (P * i + a)) else 0
    rw [sum_eq_single_of_mem (r - a) (mem_range.2 (by omega)) fun c _ hc => if_neg (by omega),
      show i + j + 1 - 1 - i = j by omega, mul_add]
    --> ⊢ (if a + (r - a) = r then f (P * i + a) * g (P * j + (r - a)) else 0) = if a ≤ r then f (P * i + a) * g (P * i + P * j + r - (P * i + a)) else 0
    exact ite_congr (propext (by omega)) (fun _ => by congr 2; omega) fun _ => rfl
  have h2 : piece P f g q (r + P) = ∑ i ∈ range q, ∑ a ∈ range P,
      if ¬a ≤ r then f (P * i + a) * g (P * q + r - (P * i + a)) else 0 := by
    refine sum_congr rfl fun i hi => sum_congr rfl fun a ha => ?_
    --> i : ℕ;  hi : i ∈ range q;  a : ℕ;  ha : a ∈ range P
    --> ⊢ (∑ c ∈ range P, if a + c = r + P then f (P * i + a) * g (P * (q - 1 - i) + c) else 0) = …
    obtain ⟨j, rfl⟩ := Nat.exists_eq_add_of_lt (mem_range.1 hi)
    --> j : ℕ
    --> h1 : piece P f g (i + j + 1 + 1) r = ∑ i_1 ∈ range (i + j + 1 + 1), ∑ a ∈ range P, if a ≤ r then f (P * i_1 + a) * g (P * (i + j + 1) + r - (P * i_1 + a)) else 0
    --> hi : i ∈ range (i + j + 1)
    --> ⊢ (∑ c ∈ range P, if a + c = r + P then f (P * i + a) * g (P * (i + j + 1 - 1 - i) + c) else 0) = if ¬a ≤ r then f (P * i + a) * g (P * (i + j + 1) + r - (P * i + a)) else 0
    rw [mem_range] at ha
    --> ha : a < P
    by_cases h : a ≤ r
    --> h : a ≤ r
    · rw [if_neg (not_not.2 h)]
      --> ⊢ (∑ c ∈ range P, if a + c = r + P then f (P * i + a) * g (P * (i + j + 1 - 1 - i) + c) else 0) = 0
      exact sum_eq_zero fun c hc => if_neg (by rw [mem_range] at hc; /-> c : ℕ;  hc : c < P  ⊢ ¬a + c = r + P -/ omega)
    --> h : ¬a ≤ r
    rw [sum_eq_single_of_mem (r + P - a) (mem_range.2 (by omega)) fun c _ hc => if_neg (by omega),
      show i + j + 1 - 1 - i = j by omega, mul_add, mul_add]
    --> ⊢ (if a + (r + P - a) = r + P then f (P * i + a) * g (P * j + (r + P - a)) else 0) = if ¬a ≤ r then f (P * i + a) * g (P * i + P * j + P * 1 + r - (P * i + a)) else 0
    exact ite_congr (propext (by omega)) (fun _ => by congr 2; omega) fun _ => rfl
  rw [h1, h2, cnv, add_assoc, sum_range_add _ (P * q), sum_blocks, sum_range_succ, add_right_comm]
  congr 1
  --> ⊢ ((∑ x ∈ range q, ∑ a ∈ range P, if a ≤ r then f (P * x + a) * g (P * q + r - (P * x + a)) else 0) + ∑ i ∈ range q, ∑ a ∈ range P, if ¬a ≤ r then f (P * i + a) * g (P * q + r - (P * i + a)) else 0) = ∑ i ∈ range q, ∑ a ∈ range P, f (P * i + a) * g (P * q + r - (P * i + a))
  · simp only [← sum_add_distrib]
    --> ⊢ ∑ x ∈ range q, ∑ x_1 ∈ range P, ((if x_1 ≤ r then f (P * x + x_1) * g (P * q + r - (P * x + x_1)) else 0) + if ¬x_1 ≤ r then f (P * x + x_1) * g (P * q + r - (P * x + x_1)) else 0) = …
    refine sum_congr rfl fun i _ => sum_congr rfl fun a _ => ?_
    --> i : ℕ;  x✝¹ : i ∈ range q;  a : ℕ;  x✝ : a ∈ range P
    --> ⊢ ((if a ≤ r then … else 0) + if ¬a ≤ r then f (P * i + a) * g (P * q + r - (P * i + a)) else 0) = f (P * i + a) * g (P * q + r - (P * i + a))
    split_ifs <;> simp
  --> ⊢ (∑ a ∈ range P, if a ≤ r then f (P * q + a) * g (P * q + r - (P * q + a)) else 0) = ∑ x ∈ range (r + 1), f (P * q + x) * g (P * q + r - (P * q + x))
  · rw [← sum_filter]
    --> ⊢ ∑ a ∈ range P with a ≤ r, … = …
    exact sum_congr (by ext; simp; omega) fun _ _ => rfl

def ev (f : ℕ → ℝ) (b : ℕ) (x : ℝ) : ℝ := ∑ a ∈ range parts, x ^ a * f (parts * b + a)

/-- Interpolation: the coefficient of `x ^ r` in a polynomial, times `Delta`. -/
def interp (r : ℕ) (φ : ℝ → ℝ) : ℝ := ∑ t ∈ range parts, W r t * mix (r % 2) (φ (t + 1)) (φ (-(t + 1)))

lemma interp_add (r : ℕ) (φ ψ : ℝ → ℝ) : interp r (fun x => φ x + ψ x) = interp r φ + interp r ψ := by
  simp only [interp, ← sum_add_distrib, mix]
  --> ⊢ (∑ x ∈ range parts, W r x * if r % 2 = 0 then φ (↑x + 1) + ψ (↑x + 1) + (φ (-(↑x + 1)) + ψ (-(↑x + 1))) else φ (↑x + 1) + ψ (↑x + 1) - (φ (-(↑x + 1)) + ψ (-(↑x + 1)))) = ∑ x ∈ range parts, ((W r x * if r % 2 = 0 then φ (↑x + 1) + φ (-(↑x + 1)) else φ (↑x + 1) - φ (-(↑x + 1))) + W r x * if r % 2 = 0 then ψ (↑x + 1) + ψ (-(↑x + 1)) else ψ (↑x + 1) - ψ (-(↑x + 1)))
  exact sum_congr rfl fun t _ => by split_ifs <;> ring

lemma interp_mul (r : ℕ) (c : ℝ) (φ : ℝ → ℝ) : interp r (fun x => φ x * c) = interp r φ * c := by
  simp only [interp, sum_mul, mix]
  --> ⊢ (∑ x ∈ range parts, W r x * if r % 2 = 0 then φ (↑x + 1) * c + φ (-(↑x + 1)) * c else φ (↑x + 1) * c - φ (-(↑x + 1)) * c) = ∑ i ∈ range parts, (W r i * if r % 2 = 0 then φ (↑i + 1) + φ (-(↑i + 1)) else φ (↑i + 1) - φ (-(↑i + 1))) * c
  exact sum_congr rfl fun t _ => by split_ifs <;> ring

lemma interp_sum (r n : ℕ) (φ : ℕ → ℝ → ℝ) :
    interp r (fun x => ∑ i ∈ range n, φ i x) = ∑ i ∈ range n, interp r (φ i) := by
  induction n with
  --> ⊢ (interp r fun x => ∑ i ∈ range 0, φ i x) = ∑ i ∈ range 0, interp r (φ i)
  | zero => simp [interp, mix]
  --> ih : (interp r fun x => ∑ i ∈ range n, φ i x) = ∑ i ∈ range n, interp r (φ i)
  --> ⊢ (interp r fun x => ∑ i ∈ range (n + 1), φ i x) = ∑ i ∈ range (n + 1), interp r (φ i)
  | succ n ih => simp only [sum_range_succ, interp_add, ih]

/-- `R` is the product of the matrix and the vector in `D`. -/
def IsProd (D R : ℕ → ℕ → ℝ) : Prop := ∀ o d, R o d = cnv (D (2 * o)) (D 4) d + cnv (D (2 * o + 1)) (D 5) d

lemma toom (H : Facts) (D : ℕ → ℕ → ℝ) (E F : ℕ → ℕ → ℕ → ℕ → ℝ) (R : ℕ → ℕ → ℝ)
    (hE : E = fun e b t h => ∑ a ∈ range pairs, node t (2 * a + h) * D e (parts * b + (2 * a + h)))
    (hF : F = fun t h o b => ∑ i ∈ range b,
      (mix h (E (2 * o) i t 0) (E (2 * o) i t 1) * mix h (E 4 (b - 1 - i) t 0) (E 4 (b - 1 - i) t 1) +
      mix h (E (2 * o + 1) i t 0) (E (2 * o + 1) i t 1) * mix h (E 5 (b - 1 - i) t 0) (E 5 (b - 1 - i) t 1)))
    (hR : R = fun o d => (∑ t ∈ range parts,
      (W (d % parts) t * mix (d % 2) (F t 0 o (d / parts + 1)) (F t 1 o (d / parts + 1)) +
      W (d % parts + parts) t * mix (d % 2) (F t 0 o (d / parts)) (F t 1 o (d / parts)))) / Delta) :
    IsProd D R := by
  obtain ⟨h0, hW⟩ := H.2.2.2.1
  --> h0 : 0 < Delta
  --> hW : ∀ r < 2 * parts, ∀ a < 2 * parts, ∑ t ∈ range parts, W r t * mix (r % 2) ((↑t + 1) ^ a) ((-(↑t + 1)) ^ a) = if a = r then Delta else 0
  have hP : parts = 2 * pairs := rfl
  have e1 (e b t : ℕ) : mix 0 (E e b t 0) (E e b t 1) = ev (D e) b (t + 1) ∧
      mix 1 (E e b t 0) (E e b t 1) = ev (D e) b (-(t + 1)) := by
    have (f : ℕ → ℝ) : ∑ a ∈ range parts, f a = ∑ a ∈ range pairs, (f (2 * a) + f (2 * a + 1)) := by
      rw [hP, sum_blocks]; /-> ⊢ ∑ i ∈ range pairs, ∑ a ∈ range 2, f (2 * i + a) = ∑ a ∈ range pairs, (f (2 * a) + f (2 * a + 1)) -/ simp only [sum_range_succ, sum_range_zero, zero_add, add_zero]
    simp only [hE, ev, this, mix, node, sum_add_distrib]
    generalize (t : ℝ) + 1 = x
    --> x : ℝ  ⊢ (long)
    simp [pow_succ _ (2 * _), sub_eq_add_neg]
  have e2 (f g : ℕ → ℝ) (b r : ℕ) (hr : r < 2 * parts) :
      interp r (fun x => ∑ i ∈ range b, ev f i x * ev g (b - 1 - i) x) = Delta * piece parts f g b r := by
    simp only [ev, sum_mul_sum, mul_mul_mul_comm (_ ^ _ : ℝ) (f _), ← pow_add]
    --> ⊢ (interp r fun x => ∑ i ∈ range b, ∑ x_1 ∈ range parts, ∑ x_2 ∈ range parts, x ^ (x_1 + x_2) * (f (parts * i + x_1) * g (parts * (b - 1 - i) + x_2))) = Delta * piece parts f g b r
    simp only [interp_sum, interp_mul, piece, mul_sum]
    --> ⊢ ∑ x ∈ range b, ∑ x_1 ∈ range parts, ∑ x_2 ∈ range parts, (interp r fun x => x ^ (x_1 + x_2)) * (f (parts * x + x_1) * g (parts * (b - 1 - x) + x_2)) = ∑ x ∈ range b, ∑ x_1 ∈ range parts, ∑ i ∈ range parts, Delta * if x_1 + i = r then f (parts * x + x_1) * g (parts * (b - 1 - x) + i) else 0
    refine sum_congr rfl fun i _ => sum_congr rfl fun a ha => sum_congr rfl fun c hc => ?_
    --> i : ℕ;  x✝ : i ∈ range b;  a : ℕ;  ha : a ∈ range parts;  c : ℕ;  hc : c ∈ range parts
    --> ⊢ (interp r fun x => x ^ (a + c)) * (f (parts * i + a) * g (parts * (b - 1 - i) + c)) = Delta * if a + c = r then f (parts * i + a) * g (parts * (b - 1 - i) + c) else 0
    rw [mem_range] at ha hc
    --> ha : a < parts;  hc : c < parts
    rw [interp, hW r hr (a + c) (by omega)]
    --> ⊢ (if a + c = r then Delta else 0) * … = …
    split_ifs <;> ring
  have e3 (o b r : ℕ) (hr : r < 2 * parts) : ∑ t ∈ range parts, W r t * mix (r % 2) (F t 0 o b) (F t 1 o b) =
      Delta * piece parts (D (2 * o)) (D 4) b r + Delta * piece parts (D (2 * o + 1)) (D 5) b r := by
    rw [← e2 _ _ _ _ hr, ← e2 _ _ _ _ hr, ← interp_add]
    --> ⊢ … = interp r fun x => ∑ i ∈ range b, ev (D (2 * o)) i x * ev (D 4) (b - 1 - i) x + ∑ i ∈ range b, ev (D (2 * o + 1)) i x * ev (D 5) (b - 1 - i) x
    simp only [interp, hF, e1, sum_add_distrib]
  intro o d
  --> o d : ℕ  ⊢ R o d = cnv (D (2 * o)) (D 4) d + cnv (D (2 * o + 1)) (D 5) d
  have hd : d % parts < parts := Nat.mod_lt _ (by decide)
  have h2 : d % parts % 2 = d % 2 := Nat.mod_mod_of_dvd _ ⟨_, hP⟩
  have a1 := e3 o (d / parts + 1) (d % parts) (by omega)
  --> a1 : ∑ t ∈ range parts, W (d % parts) t * mix (d % parts % 2) (F t 0 o (d / parts + 1)) (F t 1 o (d / parts + 1)) = Delta * piece parts (D (2 * o)) (D 4) (d / parts + 1) (d % parts) + Delta * piece parts (D (2 * o + 1)) (D 5) (d / parts + 1) (d % parts)
  have a2 := e3 o (d / parts) (d % parts + parts) (by omega)
  --> a2 : ∑ t ∈ range parts, W (d % parts + parts) t * mix ((d % parts + parts) % 2) (F t 0 o (d / parts)) (F t 1 o (d / parts)) = Delta * piece parts (D (2 * o)) (D 4) (d / parts) (d % parts + parts) + Delta * piece parts (D (2 * o + 1)) (D 5) (d / parts) (d % parts + parts)
  rw [h2] at a1
  --> a1 : ∑ t ∈ range parts, W (d % parts) t * mix (d % 2) (F t 0 o (d / parts + 1)) (F t 1 o (d / parts + 1)) = …
  rw [show (d % parts + parts) % 2 = d % 2 by omega] at a2
  --> a2 : ∑ t ∈ range parts, W (d % parts + parts) t * mix (d % 2) (F t 0 o (d / parts)) (F t 1 o (d / parts)) = …
  have a3 := piece_add parts (d / parts) _ hd
  --> a3 : ∀ (f g : ℕ → ℝ), piece parts f g (d / parts + 1) (d % parts) + piece parts f g (d / parts) (d % parts + parts) = cnv f g (parts * (d / parts) + d % parts)
  rw [Nat.div_add_mod] at a3
  --> a3 : ∀ (f g : ℕ → ℝ), … = cnv f g d
  simp only [hR, sum_add_distrib, a1, a2, ← a3]
  field_simp
  ring

lemma IsProd.value {D R} (h : IsProd D R) (n o : ℕ) :
    val n (R o) = val n (cnv (D (2 * o)) (D 4)) + val n (cnv (D (2 * o + 1)) (D 5)) := by
  simp only [val, h o, add_mul, sum_add_distrib]

lemma IsProd.single {D R} (h : IsProd D R) (n : ℕ) (h0 : ∀ d < n, D 1 d = 0) (f : ℕ → ℝ) :
    |val n f - val n (D 0) * val n (D 4)| ≤
      |∑ d ∈ range n, (R 0 d - f d) * Xp d| + nrm n (D 0) * nrm n (D 4) * Xp n := by
  have : val n (R 0) = val n (cnv (D 0) (D 4)) := by
    rw [h.value, add_eq_left]
    --> ⊢ val n (cnv (D (2 * 0 + 1)) (D 5)) = 0
    refine sum_eq_zero fun d hd => mul_eq_zero_of_left (sum_eq_zero fun i hi => ?_) _
    --> d : ℕ;  hd : d ∈ range n;  i : ℕ;  hi : i ∈ range (d + 1)  ⊢ D (2 * 0 + 1) i * D 5 (d - i) = 0
    rw [mem_range] at hd hi
    --> hd : d < n;  hi : i < d + 1
    exact mul_eq_zero_of_left (h0 i (by omega)) _
  rw [val_sub, this, abs_sub_comm (val n (cnv _ _))]
  --> ⊢ |val n f - val n (D 0) * val n (D 4)| ≤ |val n f - val n (cnv (D 0) (D 4))| + nrm n (D 0) * nrm n (D 4) * Xp n
  grw [← val_cnv]
  --> ⊢ … ≤ |val n f - val n (cnv (D 0) (D 4))| + |val n (cnv (D 0) (D 4)) - val n (D 0) * val n (D 4)|
  exact abs_sub_le _ _ _

/-! ### The transfer matrices -/

/-- A common factor in the powers of `L`, which cancels from the pivots. -/
def unit : ℝ := val nn (power 0)

lemma power_step (H : Facts) (j : ℕ) : |val nn (power (j + 1)) - L * val nn (power j)| ≤ powerError j := by
  delta powerError
  extract_lets D E F R
  --> D : ℕ → ℕ → ℝ;  E F : ℕ → ℕ → ℕ → ℕ → ℝ;  R : ℕ → ℕ → ℝ
  --> ⊢ … ≤ |∑ d ∈ range nn, (R 0 d - power (j + 1) d) * Xp d| + ((∑ d ∈ range nn, |D 0 d|) * ∑ d ∈ range nn, |D 4 d|) * Xp nn
  have h := (toom H D E F R rfl rfl rfl).single nn (fun d _ => by simp [D]) (power (j + 1))
  --> h : |val nn (power (j + 1)) - val nn (D 0) * val nn (D 4)| ≤ |∑ d ∈ range nn, (R 0 d - power (j + 1) d) * Xp d| + nrm nn (D 0) * nrm nn (D 4) * Xp nn
  have h0 : val nn (D 0) = L := by simp [D, val, L]
  have h4 : val nn (D 4) = val nn (power j) := by simp [D]
  rw [h0, h4] at h
  --> h : |val nn (power (j + 1)) - L * val nn (power j)| ≤ …
  exact h

lemma power_err (H : Facts) {j : ℕ} (hj : j ≤ m) : |val nn (power j) - unit * L ^ j| ≤ delta2 := by
  have hL := H.2.2.1.1
  --> hL : 1 ≤ L
  have h (j : ℕ) (hj : j < m) := (power_step H j).trans (H.2.2.2.2.1 j hj)
  --> h : ∀ j < m, |val nn (power (j + 1)) - L * val nn (power j)| ≤ delta1
  have h0 := (abs_nonneg _).trans (h 0 (by decide))
  --> h0 : 0 ≤ delta1
  suffices |val nn (power j) - unit * L ^ j| ≤ delta1 * (L + 1) ^ j from
    this.trans (mul_le_mul_of_nonneg_left (pow_le_pow_right₀ (by linarith) hj) h0)
  induction j with
  --> hj : 0 ≤ m  ⊢ |val nn (power 0) - unit * L ^ 0| ≤ delta1 * (L + 1) ^ 0
  | zero => simpa [unit]
  | succ j ih =>
    --> ih : j ≤ m → |val nn (power j) - unit * L ^ j| ≤ delta1 * (L + 1) ^ j;  hj : j + 1 ≤ m
    --> ⊢ |val nn (power (j + 1)) - unit * L ^ (j + 1)| ≤ delta1 * (L + 1) ^ (j + 1)
    have h1 : 1 ≤ (L + 1) ^ j := one_le_pow₀ (by linarith)
    rw [show val nn (power (j + 1)) - unit * L ^ (j + 1) = val nn (power (j + 1)) - L * val nn (power j) +
      L * (val nn (power j) - unit * L ^ j) by ring]
    --> ⊢ |val nn (power (j + 1)) - L * val nn (power j) + L * (val nn (power j) - unit * L ^ j)| ≤ delta1 * (L + 1) ^ (j + 1)
    grw [abs_add_le, abs_mul, ih (by omega), h j hj, abs_of_nonneg (zero_le_one.trans hL), pow_succ]
    --> ⊢ delta1 + L * (delta1 * (L + 1) ^ j) ≤ delta1 * ((L + 1) ^ j * (L + 1))
    nlinarith

lemma val_sum (n r : ℕ) (c : ℕ → ℝ) (f : ℕ → ℕ → ℝ) (v : ℕ → ℝ) (δ : ℝ)
    (h : ∀ j < r, |val n (f j) - unit * v j| ≤ δ) :
    |val n (fun d => ∑ j ∈ range r, c j * f j d) - unit * ∑ j ∈ range r, c j * v j| ≤
      (∑ j ∈ range r, |c j|) * δ := by
  have : val n (fun d => ∑ j ∈ range r, c j * f j d) = ∑ j ∈ range r, c j * val n (f j) := by
    simp only [val, sum_mul, mul_sum, mul_assoc]; /-> ⊢ ∑ x ∈ range n, ∑ x_1 ∈ range r, c x_1 * (f x_1 x * Xp x) = ∑ j ∈ range r, ∑ i ∈ range n, c j * (f j i * Xp i) -/ exact sum_comm
  rw [this, mul_sum, ← sum_sub_distrib, sum_mul]
  --> ⊢ |∑ x ∈ range r, (c x * val n (f x) - unit * (c x * v x))| ≤ ∑ i ∈ range r, |c i| * δ
  refine (abs_sum_le_sum_abs _ _).trans (sum_le_sum fun j hj => ?_)
  --> j : ℕ;  hj : j ∈ range r  ⊢ |c j * val n (f j) - unit * (c j * v j)| ≤ |c j| * δ
  rw [mul_left_comm, ← mul_sub, abs_mul]
  --> ⊢ |c j| * |val n (f j) - unit * v j| ≤ |c j| * δ
  grw [h j (mem_range.1 hj)]

/-- An entry of the transfer matrix of the last `n - 1` steps of block `k`. -/
def entry (k : ℝ) (c n : ℕ) : ℝ := ∑ i ∈ range (m + 2), k ^ i * ∑ j ∈ range (m + 1), poly c n i j * L ^ j

lemma horner_eq (d e : ℕ) (k : ℝ) (i j : ℕ) (h : j + i = m + 2) :
    horner d e k i = ∑ a ∈ range i, k ^ a * coef d e (j + a) := by
  induction i generalizing j with
  --> h : j + 0 = m + 2  ⊢ horner d e k 0 = ∑ a ∈ range 0, k ^ a * coef d e (j + a)
  | zero => rw [horner]; /-> ⊢ (if 0 = 0 then 0 else horner d e k (0 - 1) * k + coef d e (m + 2 - 0)) = … -/ simp
  | succ i ih =>
    --> ih : ∀ (j : ℕ), j + i = m + 2 → horner d e k i = ∑ a ∈ range i, k ^ a * coef d e (j + a)
    --> h : j + (i + 1) = m + 2  ⊢ horner d e k (i + 1) = ∑ a ∈ range (i + 1), k ^ a * coef d e (j + a)
    rw [horner, if_neg i.succ_ne_zero, Nat.add_sub_cancel, ih (j + 1) (by omega), sum_range_succ', sum_mul,
      show m + 2 - (i + 1) = j by omega, pow_zero, one_mul, add_zero, add_left_inj]
    --> ⊢ ∑ i ∈ range i, k ^ i * coef d e (j + 1 + i) * k = ∑ k_1 ∈ range i, k ^ (k_1 + 1) * coef d e (j + (k_1 + 1))
    exact sum_congr rfl fun a _ => by rw [show j + 1 + a = j + (a + 1) by omega]; /-> a : ℕ;  x✝ : a ∈ range i  ⊢ k ^ a * coef d e (j + (a + 1)) * k = k ^ (a + 1) * coef d e (j + (a + 1)) -/ ring

lemma entry_err (H : Facts) {n e : ℕ} (hn : n ≤ nn) (he : e < 4) (k : ℕ) (f g : ℕ → ℝ)
    (hf : ∀ d < n, f d = horner d e k (m + 2)) :
    |val n (cnv f g) - unit * entry k (e % 2) (m + e / 2) * val n g| ≤
      (∑ i ∈ range (m + 2), (k : ℝ) ^ i) * (delta3 + 2 * norm3 * Xp n) * nrm n g := by
  have hC := H.2.2.2.2.2.1 e he
  --> hC : ∀ i < m + 2, coefError e i ≤ delta3 ∧ coefNorm e i ≤ norm3
  have x0 := (Xp_pos n).le
  --> x0 : 0 ≤ Xp n
  have g0 := nrm_nonneg n g
  --> g0 : 0 ≤ nrm n g
  simp only [horner_eq _ e k (m + 2) 0 (zero_add _), zero_add] at hf
  --> hf : ∀ d < n, f d = ∑ x ∈ range (m + 2), ↑k ^ x * coef d e x
  have h1 := val_sum n (m + 2) (fun i => k ^ i) (fun i d => coef d e i)
    (fun i => ∑ j ∈ range (m + 1), poly (e % 2) (m + e / 2) i j * L ^ j) (delta3 + norm3 * Xp n) fun i hi => by
      --> i : ℕ;  hi : i < m + 2
      --> ⊢ |(val n fun d => coef d e i) - unit * ∑ j ∈ range (m + 1), poly (e % 2) (m + e / 2) i j * L ^ j| ≤ delta3 + norm3 * Xp n
      have a1 := val_sum nn (m + 1) (poly (e % 2) (m + e / 2) i) power (L ^ ·) delta2
        fun j hj => power_err H (Nat.le_of_lt_succ hj)
      --> a1 : |(val nn fun d => ∑ j ∈ range (m + 1), poly (e % 2) (m + e / 2) i j * power j d) - unit * ∑ j ∈ range (m + 1), poly (e % 2) (m + e / 2) i j * L ^ j| ≤ (∑ j ∈ range (m + 1), |poly (e % 2) (m + e / 2) i j|) * delta2
      have a2 := (val_trunc hn (coef · e i)).trans (mul_le_mul_of_nonneg_right (hC i hi).2 x0)
      --> a2 : |(val n fun x => coef x e i) - val nn fun x => coef x e i| ≤ norm3 * Xp n
      have a3 := (hC i hi).1
      --> a3 : coefError e i ≤ delta3
      rw [coefError, val_sub, ← le_sub_iff_add_le] at a3
      --> a3 : |(val nn fun d => coefRaw d e i) - val nn fun d => coef d e i| ≤ delta3 - (∑ j ∈ range (m + 1), |poly (e % 2) (m + e / 2) i j|) * delta2
      simp only [coefRaw, abs_le] at a1 a2 a3 ⊢
      --> a1 : -(… * delta2) ≤ (val nn fun d => ∑ j ∈ range (m + 1), poly (e % 2) (m + e / 2) i j * power j d) - unit * ∑ j ∈ range (m + 1), poly (e % 2) (m + e / 2) i j * L ^ j ∧ (val nn fun d => ∑ j ∈ range (m + 1), poly (e % 2) (m + e / 2) i j * power j d) - unit * ∑ j ∈ range (m + 1), poly (e % 2) (m + e / 2) i j * L ^ j ≤ (∑ j ∈ range (m + 1), |poly (e % 2) (m + e / 2) i j|) * delta2
      --> a2 : (-(norm3 * Xp n) ≤ …) ∧ ((val n fun x => coef x e i) - val nn fun x => coef x e i) ≤ norm3 * Xp n
      --> a3 : (-(delta3 - …) ≤ (val nn fun d => ∑ j ∈ range (m + 1), poly (e % 2) (m + e / 2) i j * power j d) - val nn fun d => coef d e i) ∧ ((val nn fun d => ∑ j ∈ range (m + 1), poly (e % 2) (m + e / 2) i j * power j d) - val nn fun d => coef d e i) ≤ delta3 - (∑ j ∈ range (m + 1), |poly (e % 2) (m + e / 2) i j|) * delta2
      --> ⊢ -(delta3 + norm3 * Xp n) ≤ … ∧ (val n fun d => coef d e i) - unit * ∑ j ∈ range (m + 1), poly (e % 2) (m + e / 2) i j * L ^ j ≤ delta3 + norm3 * Xp n
      constructor <;> linarith
  --> h1 : |(val n fun d => ∑ j ∈ range (m + 2), ↑k ^ j * coef d e j) - unit * ∑ j ∈ range (m + 2), ↑k ^ j * ∑ j_1 ∈ range (m + 1), poly (e % 2) (m + e / 2) j j_1 * L ^ j_1| ≤ (∑ j ∈ range (m + 2), |↑k ^ j|) * (delta3 + norm3 * Xp n)
  have h2 : |val n f - unit * entry k (e % 2) (m + e / 2)| ≤
      (∑ i ∈ range (m + 2), (k : ℝ) ^ i) * (delta3 + norm3 * Xp n) := by
    rw [val, sum_congr rfl fun d hd => by rw [hf d (mem_range.1 hd)]]
    --> ⊢ |∑ d ∈ range n, (∑ x ∈ range (m + 2), ↑k ^ x * coef d e x) * Xp d - …| ≤ …
    simpa only [abs_pow, Nat.abs_cast, val, entry] using h1
  have h3 : nrm n f ≤ (∑ i ∈ range (m + 2), (k : ℝ) ^ i) * norm3 := by
    rw [nrm, sum_congr rfl fun d hd => by rw [hf d (mem_range.1 hd)]]
    --> ⊢ ∑ d ∈ range n, |∑ x ∈ range (m + 2), ↑k ^ x * coef d e x| ≤ (∑ i ∈ range (m + 2), ↑k ^ i) * norm3
    refine (sum_le_sum fun d _ => abs_sum_le_sum_abs _ _).trans ?_
    --> ⊢ ∑ i ∈ range n, ∑ i_1 ∈ range (m + 2), |↑k ^ i_1 * coef i e i_1| ≤ (∑ i ∈ range (m + 2), ↑k ^ i) * norm3
    rw [sum_comm, sum_mul]
    --> ⊢ ∑ y ∈ range (m + 2), ∑ x ∈ range n, |↑k ^ y * coef x e y| ≤ ∑ i ∈ range (m + 2), ↑k ^ i * norm3
    refine sum_le_sum fun i hi => ?_
    --> i : ℕ;  hi : i ∈ range (m + 2)  ⊢ ∑ x ∈ range n, |↑k ^ i * coef x e i| ≤ ↑k ^ i * norm3
    simp only [abs_mul, abs_pow, Nat.abs_cast, ← mul_sum]
    --> ⊢ ↑k ^ i * ∑ i_1 ∈ range n, |coef i_1 e i| ≤ ↑k ^ i * norm3
    exact mul_le_mul_of_nonneg_left ((nrm_mono hn (coef · e i)).trans (hC i (mem_range.1 hi)).2) (by positivity)
  generalize ∑ i ∈ range (m + 2), (k : ℝ) ^ i = G at h2 h3 ⊢
  --> G : ℝ;  h2 : |val n f - unit * entry (↑k) (e % 2) (m + e / 2)| ≤ G * (delta3 + norm3 * Xp n)
  --> h3 : nrm n f ≤ G * norm3  ⊢ … ≤ G * (delta3 + 2 * norm3 * Xp n) * nrm n g
  grw [abs_sub_le _ (val n f * val n g), val_cnv, ← sub_mul, abs_mul, val_le n g, h2, h3]
  --> ⊢ G * norm3 * nrm n g * Xp n + G * (delta3 + norm3 * Xp n) * nrm n g ≤ G * (delta3 + 2 * norm3 * Xp n) * nrm n g
  linarith

lemma poly_zero {c n i j : ℕ} (h : n < i ∨ n - 1 < j) : poly c n i j = 0 := by
  rw [poly]; exact if_pos h

def Rep (k : ℝ) (f : ℕ → ℕ → ℝ) (v : ℝ) : Prop := HasSum (fun x : ℕ × ℕ => f x.1 x.2 * (k ^ x.1 * L ^ x.2)) v

lemma Rep.add {k f g v w} (h : Rep k f v) (h' : Rep k g w) : Rep k (fun i j => f i j + g i j) (v + w) := by
  simpa only [Rep, add_mul] using HasSum.add h h'

lemma Rep.mul {k f v} (h : Rep k f v) (c : ℝ) : Rep k (fun i j => c * f i j) (c * v) := by
  simpa only [Rep, mul_assoc] using HasSum.mul_left c h

lemma Rep.mulK {k f v} (h : Rep k f v) : Rep k (fun i j => if i = 0 then 0 else f (i - 1) j) (k * v) := by
  refine ((add_left_injective ((1, 0) : ℕ × ℕ)).hasSum_iff ?_).1 ((HasSum.mul_left k h).congr_fun fun x => ?_)
  --> ⊢ ∀ x ∉ Set.range fun x => x + (1, 0), … x.1 x.2 * (k ^ x.1 * L ^ x.2) = 0
  · rintro ⟨_ | i, j⟩ h
    --> j : ℕ;  h : (0, j) ∉ Set.range fun x => x + (1, 0)
    --> ⊢ (fun i j => if i = 0 then 0 else f (i - 1) j) (0, j).1 (0, j).2 * (k ^ (0, j).1 * L ^ (0, j).2) = 0
    · simp
    --> j i : ℕ;  h : (i + 1, j) ∉ Set.range fun x => x + (1, 0)
    --> ⊢ … (i + 1, j).1 (i + 1, j).2 * (k ^ (i + 1, j).1 * L ^ (i + 1, j).2) = 0
    · exact (h ⟨(i, j), rfl⟩).elim
  --> x : ℕ × ℕ
  --> ⊢ ((fun x => … x.1 x.2 * (k ^ x.1 * L ^ x.2)) ∘ fun x => x + (1, 0)) x = k * (f x.1 x.2 * (k ^ x.1 * L ^ x.2))
  · simp; /-> ⊢ f x.1 x.2 * (k ^ (x.1 + 1) * L ^ x.2) = k * (f x.1 x.2 * (k ^ x.1 * L ^ x.2)) -/ ring

lemma Rep.mulL {k f v} (h : Rep k f v) : Rep k (fun i j => if j = 0 then 0 else f i (j - 1)) (L * v) := by
  refine ((add_left_injective ((0, 1) : ℕ × ℕ)).hasSum_iff ?_).1 ((HasSum.mul_left L h).congr_fun fun x => ?_)
  --> ⊢ ∀ x ∉ Set.range fun x => x + (0, 1), … x.1 x.2 * (k ^ x.1 * L ^ x.2) = 0
  · rintro ⟨i, _ | j⟩ h
    --> i : ℕ;  h : (i, 0) ∉ Set.range fun x => x + (0, 1)
    --> ⊢ (fun i j => if j = 0 then 0 else f i (j - 1)) (i, 0).1 (i, 0).2 * (k ^ (i, 0).1 * L ^ (i, 0).2) = 0
    · simp
    --> i j : ℕ;  h : (i, j + 1) ∉ Set.range fun x => x + (0, 1)
    --> ⊢ … (i, j + 1).1 (i, j + 1).2 * (k ^ (i, j + 1).1 * L ^ (i, j + 1).2) = 0
    · exact (h ⟨(i, j), rfl⟩).elim
  --> x : ℕ × ℕ
  --> ⊢ ((fun x => … x.1 x.2 * (k ^ x.1 * L ^ x.2)) ∘ fun x => x + (0, 1)) x = L * (f x.1 x.2 * (k ^ x.1 * L ^ x.2))
  · simp; /-> ⊢ f x.1 x.2 * (k ^ x.1 * L ^ (x.2 + 1)) = L * (f x.1 x.2 * (k ^ x.1 * L ^ x.2)) -/ ring

lemma poly_rep (k : ℝ) (c : ℕ) {n : ℕ} (hn : n ≤ m + 1) : Rep k (poly c n) (entry k c n) := by
  have : entry k c n = ∑ x ∈ range (m + 2) ×ˢ range (m + 1), poly c n x.1 x.2 * (k ^ x.1 * L ^ x.2) := by
    simp only [sum_product, entry, mul_sum, mul_left_comm]
  rw [this]
  --> ⊢ Rep k (poly c n) (∑ x ∈ range (m + 2) ×ˢ range (m + 1), poly c n x.1 x.2 * (k ^ x.1 * L ^ x.2))
  refine hasSum_sum_of_ne_finset_zero fun x hx => ?_
  --> x : ℕ × ℕ;  hx : x ∉ range (m + 2) ×ˢ range (m + 1)  ⊢ poly c n x.1 x.2 * (k ^ x.1 * L ^ x.2) = 0
  rw [poly_zero (by simp only [mem_product, mem_range] at hx; omega), zero_mul]

lemma entry_init (k : ℝ) (c : ℕ) {n : ℕ} (hn : n < 2) : entry k c n = if n = c then 1 else 0 := by
  refine HasSum.unique (poly_rep k c (by omega)) ((hasSum_ite_eq ((0, 0) : ℕ × ℕ) _).congr_fun ?_)
  --> ⊢ ∀ (x : ℕ × ℕ), poly c n x.1 x.2 * (k ^ x.1 * L ^ x.2) = if x = (0, 0) then if n = c then 1 else 0 else 0
  rintro ⟨_ | i, _ | j⟩ <;> rw [poly] <;> simp [hn, show n - 1 = 0 by omega]

lemma entry_rec (k c n r : ℕ) (h : r + (n + 1) = m) : entry k c (n + 2) =
    dd (bn * L) (2 * bn) (m * k + r) * entry k c (n + 1) - A * ee (m * k + r) * entry k c n := by
  have r0 := poly_rep k c (show n ≤ m + 1 by omega)
  --> r0 : Rep (↑k) (poly c n) (entry (↑k) c n)
  have r1 := poly_rep k c (show n + 1 ≤ m + 1 by omega)
  --> r1 : Rep (↑k) (poly c (n + 1)) (entry (↑k) c (n + 1))
  have r2 := poly_rep k c (show n + 2 ≤ m + 1 by omega)
  --> r2 : Rep (↑k) (poly c (n + 2)) (entry (↑k) c (n + 2))
  have r3 := ((((r1.mul (2 * r + 1)).add (r1.mulK.mul (2 * m))).mulL.add (r1.mul (-2))).mul bn).add
    (((r0.mul ((2 * (r / 2 : ℕ) + 1) * (2 * (r / 2 : ℕ) + 2))).add
      ((r0.mul ((4 * (r / 2 : ℕ) + 3) * m)).add (r0.mulK.mul (m * m))).mulK).mul (-A))
  have e : 2 * ((m * k + r) / 2 : ℕ) = (m : ℝ) * k + 2 * (r / 2 : ℕ) := by
    norm_cast; rw [show m = 2 * half from rfl, mul_assoc]; /-> ⊢ 2 * ((2 * (half * k) + r) / 2) = 2 * (half * k) + 2 * (r / 2) -/ omega
  rw [HasSum.unique r2 (HasSum.congr_fun r3 fun ⟨i, j⟩ => ?_), ee, e, dd]
  --> ⊢ bn * (L * ((2 * ↑r + 1) * entry (↑k) c (n + 1) + 2 * ↑m * (↑k * entry (↑k) c (n + 1))) + -2 * entry (↑k) c (n + 1)) + -A * ((2 * ↑(r / 2) + 1) * (2 * ↑(r / 2) + 2) * entry (↑k) c n + ↑k * ((4 * ↑(r / 2) + 3) * ↑m * entry (↑k) c n + ↑m * ↑m * (↑k * entry (↑k) c n))) = (bn * L * (2 * ↑(m * k + r) + 1) - 2 * bn) * entry (↑k) c (n + 1) - A * ((↑m * ↑k + 2 * ↑(r / 2) + 1) * (↑m * ↑k + 2 * ↑(r / 2) + 2)) * entry (↑k) c n
  · push_cast; /-> ⊢ … = (bn * L * (2 * (↑m * ↑k + ↑r) + 1) - 2 * bn) * entry (↑k) c (n + 1) - … -/ ring
  --> x✝ : ℕ × ℕ;  i j : ℕ  ⊢ (long)
  refine congrArg (· * _) ?_
  --> ⊢ poly c (n + 2) (i, j).1 (i, j).2 = (fun i j => bn * ((if j = 0 then 0 else (2 * ↑r + 1) * poly c (n + 1) i (j - 1) + 2 * ↑m * if i = 0 then 0 else poly c (n + 1) (i - 1) (j - 1)) + -2 * poly c (n + 1) i j) + -A * ((2 * ↑(r / 2) + 1) * (2 * ↑(r / 2) + 2) * poly c n i j + if i = 0 then 0 else (4 * ↑(r / 2) + 3) * ↑m * poly c n (i - 1) j + ↑m * ↑m * if i - 1 = 0 then 0 else poly c n (i - 1 - 1) j)) (i, j).1 (i, j).2
  by_cases hz : n + 2 < i ∨ n + 2 - 1 < j
  --> hz : n + 2 < i ∨ n + 2 - 1 < j
  · simp (disch := omega) [poly_zero]
  --> hz : ¬(n + 2 < i ∨ n + 2 - 1 < j)
  · rw [poly, if_neg hz, if_neg (by omega), show m + 1 - (n + 2) = r by omega]
    simp only [Nat.add_sub_cancel, show n + 2 - 1 = n + 1 from rfl]
    push_cast
    --> ⊢ bn * (… - 2 * poly c (n + 1) i j) - A * … = bn * ((if j = 0 then 0 else (2 * ↑r + 1) * poly c (n + 1) i (j - 1) + 2 * ↑m * if i = 0 then 0 else poly c (n + 1) (i - 1) (j - 1)) + -2 * poly c (n + 1) i j) + -A * ((2 * ↑(r / 2) + 1) * (2 * ↑(r / 2) + 2) * poly c n i j + if i = 0 then 0 else (4 * ↑(r / 2) + 3) * ↑m * poly c n (i - 1) j + ↑m * ↑m * if i - 1 = 0 then 0 else poly c n (i - 1 - 1) j)
    ring

lemma has_slope (H : Facts) : Slope (bn * L) (2 * bn) A Numerics.slope :=
  ⟨sq_nonneg _, H.2.2.1.2.1, H.2.2.1.2.2.1, H.2.2.1.2.2.2.1, H.2.2.1.2.2.2.2⟩

lemma transfer (H : Facts) (k : ℕ) {t : ℝ} (ht : tau Numerics.slope (m * k + m) ≤ t) (n r : ℕ) (h : r + n = m) :
    entry k 0 (n + 1) + entry k 1 (n + 1) * t =
      cf (bn * L) (2 * bn) A (m * k + r) n t * (entry k 0 n + entry k 1 n * t) := by
  induction n generalizing r with
  --> h : r + 0 = m
  --> ⊢ entry (↑k) 0 (0 + 1) + entry (↑k) 1 (0 + 1) * t = cf (bn * L) (2 * bn) A (m * k + r) 0 t * (entry (↑k) 0 0 + entry (↑k) 1 0 * t)
  | zero => simp [entry_init, cf]
  | succ n ih =>
    --> ih : ∀ (r : ℕ), r + n = m → entry (↑k) 0 (n + 1) + entry (↑k) 1 (n + 1) * t = cf (bn * L) (2 * bn) A (m * k + r) n t * (entry (↑k) 0 n + entry (↑k) 1 n * t)
    --> h : r + (n + 1) = m
    --> ⊢ entry (↑k) 0 (n + 1 + 1) + entry (↑k) 1 (n + 1 + 1) * t = cf (bn * L) (2 * bn) A (m * k + r) (n + 1) t * (entry (↑k) 0 (n + 1) + entry (↑k) 1 (n + 1) * t)
    have h1 := ih (r + 1) (by omega)
    --> h1 : entry (↑k) 0 (n + 1) + entry (↑k) 1 (n + 1) * t = cf (bn * L) (2 * bn) A (m * k + (r + 1)) n t * (entry (↑k) 0 n + entry (↑k) 1 n * t)
    have h2 := (has_slope H).cf_pos (l := m * k + r) (n := n) (t := t) (by rwa [add_assoc, h])
    --> h2 : 0 < cf (bn * L) (2 * bn) A (m * k + r + 1) n t
    rw [entry_rec k _ n r h, entry_rec k _ n r h, cf]
    --> ⊢ dd (bn * L) (2 * bn) (m * k + r) * entry (↑k) 0 (n + 1) - A * ee (m * k + r) * entry (↑k) 0 n + (dd (bn * L) (2 * bn) (m * k + r) * entry (↑k) 1 (n + 1) - A * ee (m * k + r) * entry (↑k) 1 n) * t = (dd (bn * L) (2 * bn) (m * k + r) - A * ee (m * k + r) / cf (bn * L) (2 * bn) A (m * k + r + 1) n t) * …
    rw [← add_assoc] at h1
    --> h1 : … = cf (bn * L) (2 * bn) A (m * k + r + 1) n t * …
    generalize cf _ _ _ _ n t = u at h1 h2 ⊢
    --> u : ℝ
    --> h1 : entry (↑k) 0 (n + 1) + entry (↑k) 1 (n + 1) * t = u * (entry (↑k) 0 n + entry (↑k) 1 n * t)
    --> h2 : 0 < u  ⊢ … = (dd (bn * L) (2 * bn) (m * k + r) - A * ee (m * k + r) / u) * …
    field_simp
    --> ⊢ (dd (bn * L) (bn * 2) (m * k + r) * entry (↑k) 0 (n + 1) - A * ee (m * k + r) * entry (↑k) 0 n + (dd (bn * L) (bn * 2) (m * k + r) * entry (↑k) 1 (n + 1) - A * ee (m * k + r) * entry (↑k) 1 n) * t) * u = (dd (bn * L) (bn * 2) (m * k + r) * u - A * ee (m * k + r)) * …
    linear_combination A * ee (m * k + r) * h1

/-! ### The chain of blocks -/

/-- The first pivot, if the pivot at level `l` is `t`. -/
def top (l : ℕ) (t : ℝ) : ℝ := cf (bn * L) (2 * bn) A 0 l t

lemma top_lip (H : Facts) {l : ℕ} {t p q δ : ℝ} (hq : 0 < q) (hs : least l ≤ p / q) (ht : 0 < l → least l ≤ t)
    (h : |p - t * q| ≤ δ) (hδ : weight l * δ ≤ eps * q) : |top l (p / q) - top l t| ≤ eps := by
  have w0 : 0 ≤ weight l := (has_slope H).wt_nonneg l
  have : |top l (p / q) - top l t| ≤ weight l * |p / q - t| := (has_slope H).lip (fun _ => hs) ht
  grw [this, show p / q - t = (p - t * q) / q by field_simp, abs_div, abs_of_pos hq, h]
  --> ⊢ weight l * (δ / q) ≤ eps
  rwa [← mul_div_assoc, div_le_iff₀ hq]

/-- In segment `s`, with `z` blocks to go, rows 4 and 5 of `D` give the pivot accurately. -/
def Track (s n ok z : ℕ) (D : ℕ → ℕ → ℝ) : Prop := ok = 1 →
  0 < val n (D 4) ∧ least (m * (blocks * s + z)) ≤ val n (D 5) / val n (D 4) ∧
  |top (m * (blocks * s + z)) (val n (D 5) / val n (D 4)) - top (m * (blocks * (s + 1))) (marked (s + 1))| ≤
    (blocks - z) * eps

lemma of_flag {P : Prop} [Decidable P] (h : (if P then 1 else 0) = 1) : P := by
  by_contra hP; simp [hP] at h

lemma val_mark {s n : ℕ} (h : size s ≤ n) (f : ℕ → ℝ) (hf : ∀ d < n, f d = mark s d) : val n f = marked s := by
  rw [val, sum_congr rfl fun d hd => by rw [hf d (mem_range.1 hd)]]
  --> ⊢ ∑ d ∈ range n, mark s d * Xp d = marked s
  refine (sum_subset (range_mono h) fun d _ hd => ?_).symm
  --> d : ℕ;  x✝ : d ∈ range n;  hd : d ∉ range (size s)  ⊢ mark s d * Xp d = 0
  rw [mark, if_neg (mt mem_range.2 hd), zero_mul]

lemma track_start (H : Facts) {s n z : ℕ} (hs : s < segments) (hn : n = size s) (hz : z = blocks) {D : ℕ → ℕ → ℝ}
    (h : ∀ e d, d < n → ¬e < 4 → D e d = if e = 4 then ((if d = 0 then 1 else 0 : ℕ) : ℝ) else mark (s + 1) d) :
    Track s n 1 z D := fun _ => by
  --> ⊢ 0 < val n (D 4) ∧ least (m * (blocks * s + z)) ≤ val n (D 5) / val n (D 4) ∧ |top (m * (blocks * s + z)) (val n (D 5) / val n (D 4)) - top (m * (blocks * (s + 1))) (marked (s + 1))| ≤ (↑blocks - ↑z) * eps
  obtain ⟨h1, h2, -, h3⟩ := H.2.2.2.2.2.2.2.1 s hs
  --> h1 : 0 < size (s + 1);  h2 : size (s + 1) ≤ size s
  --> h3 : least (m * (blocks * (s + 1))) ≤ marked (s + 1)
  have h4 : val n (D 4) = 1 := by
    rw [val, sum_congr rfl fun d hd => by rw [h 4 d (mem_range.1 hd) (by simp)]]
    --> ⊢ ∑ d ∈ range n, (if 4 = 4 then ↑(if d = 0 then 1 else 0) else mark (s + 1) d) * Xp d = 1
    simp [Xp_zero]; /-> ⊢ ¬n = 0 -/ omega
  rw [h4, val_mark (s := s + 1) (by omega) (D 5) fun d hd => by simpa using h 5 d hd, hz, ← Nat.mul_succ]
  --> ⊢ 0 < 1 ∧ least (m * (blocks * s.succ)) ≤ marked (s + 1) / 1 ∧ |top (m * (blocks * s.succ)) (marked (s + 1) / 1) - …| ≤ (↑blocks - ↑blocks) * eps
  simpa using h3

lemma val_shift (n s : ℕ) (f g : ℕ → ℝ) :
    ∑ d ∈ range (s + n), ((if d < n then f d else 0) - (if d < s then 0 else g (d - s))) * Xp d =
      val n f - Xp s * val n g := by
  simp only [sub_mul, sum_sub_distrib]
  --> ⊢ ∑ x ∈ range (s + n), (if x < n then f x else 0) * Xp x - ∑ x ∈ range (s + n), (if x < s then 0 else g (x - s)) * Xp x = val n f - Xp s * val n g
  congr 1
  --> ⊢ ∑ x ∈ range (s + n), (if x < n then f x else 0) * Xp x = val n f
  · rw [add_comm, sum_range_add, sum_congr rfl fun d hd => by rw [if_pos (mem_range.1 hd)]]
    --> ⊢ ∑ d ∈ range n, f d * Xp d + ∑ x ∈ range s, (if n + x < n then f (n + x) else 0) * Xp (n + x) = val n f
    simp [val]
  --> ⊢ ∑ x ∈ range (s + n), (if x < s then 0 else g (x - s)) * Xp x = Xp s * val n g
  · rw [sum_range_add, sum_congr rfl fun d hd => by rw [if_pos (mem_range.1 hd)]]
    --> ⊢ ∑ d ∈ range s, 0 * Xp d + ∑ x ∈ range n, (if s + x < s then 0 else g (s + x - s)) * Xp (s + x) = Xp s * val n g
    simp [val, mul_sum, Xp_add, mul_left_comm]

lemma track_step (H : Facts) {s n ok y : ℕ} (hs : s < segments) (hn : n = size s) {D R : ℕ → ℕ → ℝ}
    (h : Track s n ok y D) (hR : IsProd D R) (ok' z : ℕ) (D' : ℕ → ℕ → ℝ) (T : ℕ → ℕ → ℕ → ℝ) (hy : y = z + 1)
    (hD : ∀ e d, d < n → e < 4 → D e d = horner d e (blocks * s + z : ℕ) (m + 2))
    (hT : T = fun i e j => ∑ d ∈ range (j + n), if i = 0 then |D e d| else (if i = 1 then D' e d else
      (if d < n then R (e - 4) d else 0) - (if d < j then 0 else D' e (d - j))) * Xp d)
    (hok : ok' = good ok (blocks * s + z) n (|T 2 4 (shift (blocks * s + z))| + |T 2 5 (shift (blocks * s + z))|)
      (T 0 4 0 + T 0 5 0) (T 1 4 0) (T 1 5 0)) :
    Track s n ok' z D' := fun h1 => by
  --> ⊢ 0 < val n (D' 4) ∧ least (m * (blocks * s + z)) ≤ val n (D' 5) / val n (D' 4) ∧ |top (m * (blocks * s + z)) (val n (D' 5) / val n (D' 4)) - top (m * (blocks * (s + 1))) (marked (s + 1))| ≤ (↑blocks - ↑z) * eps
  have hnn : n ≤ nn := hn ▸ (H.2.2.2.2.2.2.2.1 s hs).2.2.1
  have S := has_slope H
  --> S : Slope (bn * L) (2 * bn) A Numerics.slope
  have T0 (e : ℕ) : T 0 e 0 = nrm n (D e) := by simp [hT, nrm]
  have T1 (e : ℕ) : T 1 e 0 = val n (D' e) := by simp [hT, val]
  have T2 (o j : ℕ) : T 2 (o + 4) j = val n (R o) - Xp j * val n (D' (o + 4)) := by
    rw [← val_shift]; /-> ⊢ T 2 (o + 4) j = ∑ d ∈ range (j + n), ((if d < n then R o d else 0) - if d < j then 0 else D' (o + 4) (d - j)) * Xp d -/ simp [hT]
  rw [hok, T0, T0, T1, T1, T2 0, T2 1] at h1
  --> h1 : good ok (blocks * s + z) n (|val n (R 0) - Xp (shift (blocks * s + z)) * val n (D' (0 + 4))| + |val n (R 1) - Xp (shift (blocks * s + z)) * val n (D' (1 + 4))|) (nrm n (D 4) + nrm n (D 5)) (val n (D' 4)) (val n (D' 5)) = 1
  obtain ⟨g1, g2, g3, g4⟩ := of_flag h1
  --> g1 : ok = 1;  g2 : 0 < val n (D' 4);  g3 : least (m * (blocks * s + z)) * val n (D' 4) ≤ val n (D' 5)
  --> g4 : weight (m * (blocks * s + z)) * ((|val n (R 0) - Xp (shift (blocks * s + z)) * val n (D' (0 + 4))| + |val n (R 1) - Xp (shift (blocks * s + z)) * val n (D' (1 + 4))| + (∑ i ∈ range (m + 2), ↑(blocks * s + z) ^ i) * (delta3 + 2 * norm3 * Xp n) * (nrm n (D 4) + nrm n (D 5))) * (1 + |Numerics.diag (m * (blocks * s + z))| + 2 * A / Numerics.slope)) ≤ eps * (Xp (shift (blocks * s + z)) * val n (D' 4))
  obtain ⟨q0, t0, e0⟩ := h g1
  --> q0 : 0 < val n (D 4);  t0 : least (m * (blocks * s + y)) ≤ val n (D 5) / val n (D 4)
  --> e0 : |top (m * (blocks * s + y)) (val n (D 5) / val n (D 4)) - top (m * (blocks * (s + 1))) (marked (s + 1))| ≤ (↑blocks - ↑y) * eps
  clear h h1 hok hT T0 T1 T2
  subst hy
  --> t0 : least (m * (blocks * s + (z + 1))) ≤ val n (D 5) / val n (D 4)
  --> e0 : |top (m * (blocks * s + (z + 1))) (val n (D 5) / val n (D 4)) - …| ≤ (↑blocks - ↑(z + 1)) * eps
  rw [← add_assoc, Nat.mul_succ] at t0 e0
  --> t0 : least (m * (blocks * s + z) + m) ≤ val n (D 5) / val n (D 4)
  --> e0 : |top (m * (blocks * s + z) + m) (val n (D 5) / val n (D 4)) - …| ≤ (↑blocks - ↑(z + 1)) * eps
  generalize blocks * s + z = k at *
  --> k : ℕ;  hD : ∀ (e d : ℕ), d < n → e < 4 → D e d = horner d e (↑k) (m + 2)
  --> g3 : least (m * k) * val n (D' 4) ≤ val n (D' 5)
  --> g4 : weight (m * k) * ((|val n (R 0) - Xp (shift k) * val n (D' (0 + 4))| + |val n (R 1) - Xp (shift k) * val n (D' (1 + 4))| + (∑ i ∈ range (m + 2), ↑k ^ i) * (delta3 + 2 * norm3 * Xp n) * (nrm n (D 4) + nrm n (D 5))) * (1 + |Numerics.diag (m * k)| + 2 * A / Numerics.slope)) ≤ eps * (Xp (shift k) * val n (D' 4))
  --> t0 : least (m * k + m) ≤ val n (D 5) / val n (D 4)
  --> e0 : |top (m * k + m) (val n (D 5) / val n (D 4)) - …| ≤ (↑blocks - ↑(z + 1)) * eps
  --> ⊢ 0 < val n (D' 4) ∧ least (m * k) ≤ val n (D' 5) / val n (D' 4) ∧ |top (m * k) (val n (D' 5) / val n (D' 4)) - …| ≤ (↑blocks - ↑z) * eps
  have g5 := (le_div_iff₀ g2).2 g3
  --> g5 : least (m * k) ≤ val n (D' 5) / val n (D' 4)
  refine ⟨g2, g5, ?_⟩
  --> ⊢ |top (m * k) (val n (D' 5) / val n (D' 4)) - top (m * (blocks * (s + 1))) (marked (s + 1))| ≤ (↑blocks - ↑z) * eps
  obtain ⟨t, ht⟩ : ∃ t, val n (D 5) = t * val n (D 4) := ⟨_, (div_mul_cancel₀ _ q0.ne').symm⟩
  rw [ht, mul_div_cancel_right₀ _ q0.ne'] at t0 e0
  --> e0 : |top (m * k + m) t - top (m * (blocks * (s + 1))) (marked (s + 1))| ≤ (↑blocks - ↑(z + 1)) * eps
  --> t0 : least (m * k + m) ≤ t
  have tr := transfer H k t0 m 0 (zero_add _)
  --> tr : entry (↑k) 0 (m + 1) + entry (↑k) 1 (m + 1) * t = cf (bn * L) (2 * bn) A (m * k + 0) m t * (entry (↑k) 0 m + entry (↑k) 1 m * t)
  rw [top, cf_add, zero_add, ← top] at e0
  --> e0 : |top (m * k) (cf (bn * L) (2 * bn) A (m * k) m t) - …| ≤ (↑blocks - ↑(z + 1)) * eps
  rw [add_zero] at tr
  --> tr : … = cf (bn * L) (2 * bn) A (m * k) m t * …
  have u1 : 0 < m * k → least (m * k) ≤ cf (bn * L) (2 * bn) A (m * k) m t := fun h => S.floor h t0
  have u2 : |cf (bn * L) (2 * bn) A (m * k) m t| ≤ |Numerics.diag (m * k)| + 2 * A / Numerics.slope := by
    have a0 : 0 ≤ 2 * A / Numerics.slope := div_nonneg (by linarith [S.hA]) S.hc.le
    obtain ⟨j, hj⟩ := Nat.exists_eq_add_one.2 (show 0 < m by decide)
    --> j : ℕ;  hj : m = j + 1
    clear e0 tr g3 g4 g5
    generalize m * k = l at *
    --> l : ℕ;  t0 : least (l + m) ≤ t;  u1 : 0 < l → least l ≤ cf (bn * L) (2 * bn) A l m t
    --> ⊢ |cf (bn * L) (2 * bn) A l m t| ≤ |Numerics.diag l| + 2 * A / Numerics.slope
    rw [hj] at t0 u1 ⊢
    --> t0 : least (l + (j + 1)) ≤ t;  u1 : 0 < l → least l ≤ cf (bn * L) (2 * bn) A l (j + 1) t
    --> ⊢ |cf (bn * L) (2 * bn) A l (j + 1) t| ≤ |Numerics.diag l| + 2 * A / Numerics.slope
    rcases l with _ | l
    --> t0 : least (0 + (j + 1)) ≤ t;  u1 : 0 < 0 → least 0 ≤ cf (bn * L) (2 * bn) A 0 (j + 1) t
    --> ⊢ |cf (bn * L) (2 * bn) A 0 (j + 1) t| ≤ |Numerics.diag 0| + 2 * A / Numerics.slope
    · rw [cf]
      --> ⊢ |dd (bn * L) (2 * bn) 0 - A * ee 0 / cf (bn * L) (2 * bn) A (0 + 1) j t| ≤ …
      refine (abs_sub _ _).trans (add_le_add le_rfl ?_)
      --> ⊢ |A * ee 0 / cf (bn * L) (2 * bn) A (0 + 1) j t| ≤ 2 * A / Numerics.slope
      rw [abs_of_nonneg (div_nonneg (S.ee_nonneg 0) (S.cf_pos t0).le)]
      --> ⊢ A * ee 0 / cf (bn * L) (2 * bn) A (0 + 1) j t ≤ 2 * A / Numerics.slope
      refine (div_le_div_of_nonneg_left (S.ee_nonneg 0) (S.pos 0)
        (S.floor (Nat.succ_pos 0) (by rwa [Nat.succ_add]))).trans ?_
      --> ⊢ A * ee 0 / tau Numerics.slope (0 + 1) ≤ 2 * A / Numerics.slope
      norm_num [ee, tau, mul_comm]
    --> t0 : least (l + 1 + (j + 1)) ≤ t
    --> u1 : 0 < l + 1 → least (l + 1) ≤ cf (bn * L) (2 * bn) A (l + 1) (j + 1) t
    --> ⊢ |cf (bn * L) (2 * bn) A (l + 1) (j + 1) t| ≤ |Numerics.diag (l + 1)| + 2 * A / Numerics.slope
    · rw [abs_of_pos ((S.pos l).trans_le (u1 l.succ_pos))]
      --> ⊢ cf (bn * L) (2 * bn) A (l + 1) (j + 1) t ≤ |Numerics.diag (l + 1)| + 2 * A / Numerics.slope
      exact ((S.ceil t0).trans (le_abs_self _)).trans (le_add_of_nonneg_right a0)
  generalize cf (bn * L) (2 * bn) A (m * k) m t = u at *
  --> u : ℝ
  --> e0 : |top (m * k) u - top (m * (blocks * (s + 1))) (marked (s + 1))| ≤ (↑blocks - ↑(z + 1)) * eps
  --> tr : entry (↑k) 0 (m + 1) + entry (↑k) 1 (m + 1) * t = u * (entry (↑k) 0 m + entry (↑k) 1 m * t)
  --> u1 : 0 < m * k → least (m * k) ≤ u;  u2 : |u| ≤ |Numerics.diag (m * k)| + 2 * A / Numerics.slope
  have x0 := Xp_pos (shift k)
  --> x0 : 0 < Xp (shift k)
  have key := top_lip H (l := m * k) (t := u) (p := Xp (shift k) * val n (D' 5)) (mul_pos x0 g2)
    (by rwa [mul_div_mul_left _ _ x0.ne']) u1 ?_ g4
  --> key : |top (m * k) (Xp (shift k) * val n (D' 5) / (Xp (shift k) * val n (D' 4))) - top (m * k) u| ≤ eps
  · rw [mul_div_mul_left _ _ x0.ne'] at key
    --> key : |top (m * k) (val n (D' 5) / val n (D' 4)) - top (m * k) u| ≤ eps
    grw [abs_sub_le _ (top (m * k) u), key, e0]
    --> ⊢ eps + (↑blocks - ↑(z + 1)) * eps ≤ (↑blocks - ↑z) * eps
    push_cast; /-> ⊢ eps + (↑blocks - (↑z + 1)) * eps ≤ (↑blocks - ↑z) * eps -/ linarith
  --> ⊢ |Xp (shift k) * val n (D' 5) - u * (Xp (shift k) * val n (D' 4))| ≤ (|val n (R 0) - Xp (shift k) * val n (D' (0 + 4))| + |val n (R 1) - Xp (shift k) * val n (D' (1 + 4))| + (∑ i ∈ range (m + 2), ↑k ^ i) * (delta3 + 2 * norm3 * Xp n) * (nrm n (D 4) + nrm n (D 5))) * (1 + |Numerics.diag (m * k)| + 2 * A / Numerics.slope)
  have b (e : ℕ) (he : e < 4) (g : ℕ → ℝ) := abs_le.1 (entry_err H hnn he k (D e) g fun d hd => hD e d hd he)
  --> b : ∀ e < 4, ∀ (g : ℕ → ℝ), -((∑ i ∈ range (m + 2), ↑k ^ i) * (delta3 + 2 * norm3 * Xp n) * nrm n g) ≤ val n (cnv (D e) g) - unit * entry (↑k) (e % 2) (m + e / 2) * val n g ∧ val n (cnv (D e) g) - unit * entry (↑k) (e % 2) (m + e / 2) * val n g ≤ (∑ i ∈ range (m + 2), ↑k ^ i) * (delta3 + 2 * norm3 * Xp n) * nrm n g
  generalize (∑ i ∈ range (m + 2), (k : ℝ) ^ i) * (delta3 + 2 * norm3 * Xp n) = G at b ⊢
  --> G : ℝ;  b : ∀ e < 4, ∀ (g : ℕ → ℝ), -(G * nrm n g) ≤ … ∧ … ≤ G * nrm n g
  --> ⊢ … ≤ (… + G * (nrm n (D 4) + nrm n (D 5))) * …
  have b0 := b 0 (by simp) (D 4)
  --> b0 : -(G * nrm n (D 4)) ≤ val n (cnv (D 0) (D 4)) - unit * entry (↑k) (0 % 2) (m + 0 / 2) * val n (D 4) ∧ val n (cnv (D 0) (D 4)) - unit * entry (↑k) (0 % 2) (m + 0 / 2) * val n (D 4) ≤ G * nrm n (D 4)
  have b1 := b 1 (by simp) (D 5)
  --> b1 : -(G * nrm n (D 5)) ≤ val n (cnv (D 1) (D 5)) - unit * entry (↑k) (1 % 2) (m + 1 / 2) * val n (D 5) ∧ val n (cnv (D 1) (D 5)) - unit * entry (↑k) (1 % 2) (m + 1 / 2) * val n (D 5) ≤ G * nrm n (D 5)
  have b2 := b 2 (by simp) (D 4)
  --> b2 : -(G * nrm n (D 4)) ≤ val n (cnv (D 2) (D 4)) - unit * entry (↑k) (2 % 2) (m + 2 / 2) * val n (D 4) ∧ val n (cnv (D 2) (D 4)) - unit * entry (↑k) (2 % 2) (m + 2 / 2) * val n (D 4) ≤ G * nrm n (D 4)
  have b3 := b 3 (by simp) (D 5)
  --> b3 : -(G * nrm n (D 5)) ≤ val n (cnv (D 3) (D 5)) - unit * entry (↑k) (3 % 2) (m + 3 / 2) * val n (D 5) ∧ val n (cnv (D 3) (D 5)) - unit * entry (↑k) (3 % 2) (m + 3 / 2) * val n (D 5) ≤ G * nrm n (D 5)
  have r0 := hR.value n 0
  --> r0 : val n (R 0) = val n (cnv (D (2 * 0)) (D 4)) + val n (cnv (D (2 * 0 + 1)) (D 5))
  have r1 := hR.value n 1
  --> r1 : val n (R 1) = val n (cnv (D (2 * 1)) (D 4)) + val n (cnv (D (2 * 1 + 1)) (D 5))
  simp only [Nat.reduceMod, Nat.reduceDiv, Nat.reduceMul, Nat.reduceAdd, add_zero, ht] at b0 b1 b2 b3 r0 r1 ⊢
  --> b2 : -(G * nrm n (D 4)) ≤ val n (cnv (D 2) (D 4)) - unit * entry (↑k) 0 (m + 1) * val n (D 4) ∧ val n (cnv (D 2) (D 4)) - unit * entry (↑k) 0 (m + 1) * val n (D 4) ≤ G * nrm n (D 4)
  --> r0 : val n (R 0) = val n (cnv (D 0) (D 4)) + val n (cnv (D 1) (D 5))
  --> r1 : val n (R 1) = val n (cnv (D 2) (D 4)) + val n (cnv (D 3) (D 5))
  --> b0 : -(G * nrm n (D 4)) ≤ val n (cnv (D 0) (D 4)) - unit * entry (↑k) 0 m * val n (D 4) ∧ val n (cnv (D 0) (D 4)) - unit * entry (↑k) 0 m * val n (D 4) ≤ G * nrm n (D 4)
  --> b1 : -(G * nrm n (D 5)) ≤ val n (cnv (D 1) (D 5)) - unit * entry (↑k) 1 m * (t * val n (D 4)) ∧ val n (cnv (D 1) (D 5)) - unit * entry (↑k) 1 m * (t * val n (D 4)) ≤ G * nrm n (D 5)
  --> b3 : -(G * nrm n (D 5)) ≤ val n (cnv (D 3) (D 5)) - unit * entry (↑k) 1 (m + 1) * (t * val n (D 4)) ∧ val n (cnv (D 3) (D 5)) - unit * entry (↑k) 1 (m + 1) * (t * val n (D 4)) ≤ G * nrm n (D 5)
  --> ⊢ … ≤ (|val n (R 0) - Xp (shift k) * val n (D' 4)| + |val n (R 1) - Xp (shift k) * val n (D' 5)| + G * (nrm n (D 4) + nrm n (D 5))) * …
  generalize hη : |val n (R 0) - _| + |val n (R 1) - _| + _ = η
  --> η : ℝ
  --> hη : |val n (R 0) - Xp (shift k) * val n (D' 4)| + |val n (R 1) - Xp (shift k) * val n (D' 5)| + G * (nrm n (D 4) + nrm n (D 5)) = η
  --> ⊢ |Xp (shift k) * val n (D' 5) - u * (Xp (shift k) * val n (D' 4))| ≤ η * (1 + |Numerics.diag (m * k)| + 2 * A / Numerics.slope)
  have c0 := abs_le.1 (le_refl |val n (R 0) - Xp (shift k) * val n (D' 4)|)
  --> c0 : -|val n (R 0) - Xp (shift k) * val n (D' 4)| ≤ val n (R 0) - Xp (shift k) * val n (D' 4) ∧ val n (R 0) - Xp (shift k) * val n (D' 4) ≤ |val n (R 0) - Xp (shift k) * val n (D' 4)|
  have c1 := abs_le.1 (le_refl |val n (R 1) - Xp (shift k) * val n (D' 5)|)
  --> c1 : -|val n (R 1) - Xp (shift k) * val n (D' 5)| ≤ val n (R 1) - Xp (shift k) * val n (D' 5) ∧ val n (R 1) - Xp (shift k) * val n (D' 5) ≤ |val n (R 1) - Xp (shift k) * val n (D' 5)|
  have d0 : |Xp (shift k) * val n (D' 4) - unit * val n (D 4) * (entry k 0 m + entry k 1 m * t)| ≤ η :=
    abs_le.2 (by constructor <;> linarith only [b0, b1, r0, c0, c1, hη])
  have d1 : |Xp (shift k) * val n (D' 5) - unit * val n (D 4) * (entry k 0 (m + 1) + entry k 1 (m + 1) * t)| ≤ η :=
    abs_le.2 (by constructor <;> linarith only [b2, b3, r1, c0, c1, hη])
  have η0 := (abs_nonneg _).trans d0
  --> η0 : 0 ≤ η
  rw [tr] at d1
  --> d1 : |Xp (shift k) * val n (D' 5) - unit * val n (D 4) * (u * (entry (↑k) 0 m + entry (↑k) 1 m * t))| ≤ η
  generalize entry k 0 m + entry k 1 m * t = V at d0 d1
  --> V : ℝ;  d0 : |Xp (shift k) * val n (D' 4) - unit * val n (D 4) * V| ≤ η
  --> d1 : |Xp (shift k) * val n (D' 5) - unit * val n (D 4) * (u * V)| ≤ η
  rw [show Xp (shift k) * val n (D' 5) - u * (Xp (shift k) * val n (D' 4)) =
    (Xp (shift k) * val n (D' 5) - unit * val n (D 4) * (u * V)) -
      u * (Xp (shift k) * val n (D' 4) - unit * val n (D 4) * V) by ring]
  --> ⊢ |Xp (shift k) * val n (D' 5) - unit * val n (D 4) * (u * V) - u * (Xp (shift k) * val n (D' 4) - unit * val n (D 4) * V)| ≤ …
  grw [abs_sub, abs_mul, d0, d1, u2]
  --> ⊢ η + (|Numerics.diag (m * k)| + 2 * A / Numerics.slope) * η ≤ …
  linarith

lemma track_end (H : Facts) {s n ok : ℕ} (hs : s < segments) (hn : n = size s) {D R : ℕ → ℕ → ℝ}
    (h : Track s n ok 0 D) (hR : IsProd D R)
    (hD : ∀ e d, d < n → e < 4 → D e d = if e = 0 then mark s d else 0)
    (h1 : (if ok = 1 ∧ weight (m * (blocks * s)) * (|∑ d ∈ range n, (R 0 d - D 5 d) * Xp d| +
      (∑ d ∈ range n, |D 0 d|) * (∑ d ∈ range n, |D 4 d|) * Xp n) ≤ eps * ∑ d ∈ range n, D 4 d * Xp d
      then 1 else 0) = 1) :
    |top (m * (blocks * (s + 1))) (marked (s + 1)) - top (m * (blocks * s)) (marked s)| ≤ (blocks + 1) * eps := by
  obtain ⟨g1, g2⟩ := of_flag h1
  --> g1 : ok = 1
  --> g2 : weight (m * (blocks * s)) * (|∑ d ∈ range n, (R 0 d - D 5 d) * Xp d| + ((∑ d ∈ range n, |D 0 d|) * ∑ d ∈ range n, |D 4 d|) * Xp n) ≤ eps * ∑ d ∈ range n, D 4 d * Xp d
  obtain ⟨q0, t0, e0⟩ := h g1
  --> q0 : 0 < val n (D 4);  t0 : least (m * (blocks * s + 0)) ≤ val n (D 5) / val n (D 4)
  --> e0 : |top (m * (blocks * s + 0)) (val n (D 5) / val n (D 4)) - top (m * (blocks * (s + 1))) (marked (s + 1))| ≤ (↑blocks - ↑0) * eps
  rw [add_zero] at t0 e0
  --> t0 : least (m * (blocks * s)) ≤ val n (D 5) / val n (D 4)
  --> e0 : |top (m * (blocks * s)) (val n (D 5) / val n (D 4)) - …| ≤ (↑blocks - ↑0) * eps
  have h2 : |val n (D 5) - val n (D 0) * val n (D 4)| ≤
      |∑ d ∈ range n, (R 0 d - D 5 d) * Xp d| + nrm n (D 0) * nrm n (D 4) * Xp n :=
    hR.single n (fun d hd => by simpa using hD 1 d hd) (D 5)
  rw [val_mark hn.ge (D 0) fun d hd => by simpa using hD 0 d hd] at h2
  --> h2 : |val n (D 5) - marked s * val n (D 4)| ≤ …
  have key := top_lip H q0 t0 (fun hl => ?_) h2 g2
  --> key : |top (m * (blocks * s)) (val n (D 5) / val n (D 4)) - top (m * (blocks * s)) (marked s)| ≤ eps
  · grw [abs_sub_le _ (top (m * (blocks * s)) (val n (D 5) / val n (D 4))), key, abs_sub_comm, e0]
    --> ⊢ (↑blocks - ↑0) * eps + eps ≤ (↑blocks + 1) * eps
    push_cast; /-> ⊢ (↑blocks - 0) * eps + eps ≤ (↑blocks + 1) * eps -/ linarith
  --> hl : 0 < m * (blocks * s)  ⊢ least (m * (blocks * s)) ≤ marked s
  · rcases s with _ | s
    --> hs : 0 < segments;  hn : n = size 0;  h : Track 0 n ok 0 D
    --> hD : ∀ (e d : ℕ), d < n → e < 4 → D e d = if e = 0 then mark 0 d else 0
    --> h1 : (if ok = 1 ∧ weight (m * (blocks * 0)) * … ≤ eps * ∑ d ∈ range n, D 4 d * Xp d then 1 else 0) = 1
    --> g2 : weight (m * (blocks * 0)) * … ≤ eps * ∑ d ∈ range n, D 4 d * Xp d
    --> t0 : least (m * (blocks * 0)) ≤ val n (D 5) / val n (D 4)
    --> e0 : |top (m * (blocks * 0)) (val n (D 5) / val n (D 4)) - top (m * (blocks * (0 + 1))) (marked (0 + 1))| ≤ (↑blocks - ↑0) * eps
    --> h2 : |val n (D 5) - marked 0 * val n (D 4)| ≤ …;  hl : 0 < m * (blocks * 0)
    --> ⊢ least (m * (blocks * 0)) ≤ marked 0
    · simp at hl
    --> hs : s + 1 < segments;  hn : n = size (s + 1);  h : Track (s + 1) n ok 0 D
    --> hD : ∀ (e d : ℕ), d < n → e < 4 → D e d = if e = 0 then mark (s + 1) d else 0
    --> h1 : (if ok = 1 ∧ weight (m * (blocks * (s + 1))) * … ≤ eps * ∑ d ∈ range n, D 4 d * Xp d then 1 else 0) = 1
    --> g2 : weight (m * (blocks * (s + 1))) * … ≤ eps * ∑ d ∈ range n, D 4 d * Xp d
    --> t0 : least (m * (blocks * (s + 1))) ≤ val n (D 5) / val n (D 4)
    --> e0 : |top (m * (blocks * (s + 1))) (val n (D 5) / val n (D 4)) - top (m * (blocks * (s + 1 + 1))) (marked (s + 1 + 1))| ≤ (↑blocks - ↑0) * eps
    --> h2 : |val n (D 5) - marked (s + 1) * val n (D 4)| ≤ …;  hl : 0 < m * (blocks * (s + 1))
    --> ⊢ least (m * (blocks * (s + 1))) ≤ marked (s + 1)
    · exact (H.2.2.2.2.2.2.2.1 s (by omega)).2.2.2

/-- The meaning of the flag that `segment s` returns. -/
def Linked (s flag : ℕ) : Prop := flag = 1 →
  |top (m * (blocks * (s + 1))) (marked (s + 1)) - top (m * (blocks * s)) (marked s)| ≤ (blocks + 1) * eps

def count : ℕ := segments * (blocks + 1) + 2

theorem bounds (H : Facts) (h : ∀ s < segments, Linked s (segment s)) (hL : 2 * (count * eps) < L) :
    Claim (-(L + count * eps) ^ 2 / 2) ∧ ¬Claim (-(L - 2 * (count * eps)) ^ 2 / 2) := by
  have S := has_slope H
  --> S : Slope (bn * L) (2 * bn) A Numerics.slope
  have e0 := eps_pos
  --> e0 : 0 < eps
  obtain ⟨⟨o1, o2, o3⟩, o4, -, -, -, -, ⟨f1, f2, f3⟩, -, f5, -⟩ := H
  --> o1 : 0 < beta;  o2 : (an / bn) ^ 2 ≤ beta ^ 2;  o3 : 2 ≤ (L - beta) * (↑reach + 1)
  --> o4 : ∀ p < reach, ∀ q < reach, p % 2 = 0 ∧ (q = p ∨ q = p + 2) ∨ 0 ≤ pivot p q ∧ 0 < pivot q (p + 2) ∧ pivot p q + (an / bn) ^ 2 * ((↑p + 1) * (↑p + 2)) / pivot q (p + 2) ≤ L * (↑p + ↑q + 1) - 2
  --> f1 : |marked 0| ≤ eps;  f2 : least N ≤ marked segments
  --> f3 : weight N * (Numerics.diag N + marked segments) ≤ eps
  --> f5 : ∀ w < 8, ∀ i < segments / 16 + 1, passes (16 * i + w) = 1 ∧ passes (16 * i + (15 - w)) = 1
  have f4 (s : ℕ) (hs : s < segments) : segment s = 1 := by
    have : passes s = 1 := by
      by_cases h : s % 16 < 8
      --> h : s % 16 < 8
      · rw [← Nat.div_add_mod s 16]; /-> ⊢ passes (16 * (s / 16) + s % 16) = 1 -/ exact (f5 _ h _ (by omega)).1
      --> h : ¬s % 16 < 8
      · rw [show s = 16 * (s / 16) + (15 - (15 - s % 16)) by omega]; /-> ⊢ passes (16 * (s / 16) + (15 - (15 - s % 16))) = 1 -/ exact (f5 _ (by omega) _ (by omega)).2
    rwa [passes, if_pos hs] at this
  have hα : rashba = an / bn := by norm_num [rashba, an, bn]
  have hN : 0 < N := by decide +kernel
  have key (s : ℕ) (hs : s ≤ segments) : |top (m * (blocks * s)) (marked s)| ≤ (s * (blocks + 1) + 1) * eps := by
    induction s with
    --> hs : 0 ≤ segments  ⊢ |top (m * (blocks * 0)) (marked 0)| ≤ (↑0 * (↑blocks + 1) + 1) * eps
    | zero => simpa [top, cf] using f1
    | succ s ih =>
      --> ih : s ≤ segments → |top (m * (blocks * s)) (marked s)| ≤ (↑s * (↑blocks + 1) + 1) * eps
      --> hs : s + 1 ≤ segments
      --> ⊢ |top (m * (blocks * (s + 1))) (marked (s + 1))| ≤ (↑(s + 1) * (↑blocks + 1) + 1) * eps
      have := abs_sub_abs_le_abs_sub (top (m * (blocks * (s + 1))) (marked (s + 1))) (top (m * (blocks * s)) (marked s))
      --> this : |top (m * (blocks * (s + 1))) (marked (s + 1))| - |top (m * (blocks * s)) (marked s)| ≤ |top (m * (blocks * (s + 1))) (marked (s + 1)) - top (m * (blocks * s)) (marked s)|
      push_cast
      --> ⊢ |top (m * (blocks * (s + 1))) (marked (s + 1))| ≤ ((↑s + 1) * (↑blocks + 1) + 1) * eps
      linarith [ih (by omega), h s hs (f4 s hs)]
  refine enclosure (by norm_num [bn]) hα (by rw [count]; positivity) hL hN
    (hα ▸ others_of_finite reach pivot o1 o2 o3 (fun p q h => if_neg h) o4) S fun t t1 t2 => ?_
  --> t : ℝ;  t1 : tau Numerics.slope N ≤ t;  t2 : t ≤ dd (bn * L) (2 * bn) N
  --> ⊢ |cf (bn * L) (2 * bn) (an ^ 2) 0 N t| ≤ ↑count * eps
  have t0 : 0 < tau Numerics.slope N := by
    obtain ⟨l, hl⟩ := Nat.exists_eq_add_one.2 hN
    --> l : ℕ;  hl : N = l + 1
    rw [hl]; /-> ⊢ 0 < tau Numerics.slope (l + 1) -/ exact S.pos l
  have m0 : 0 < marked segments := t0.trans_le f2
  have w0 : 0 ≤ weight N := S.wt_nonneg N
  have h1 : |top N t - top N (marked segments)| ≤ weight N * |t - marked segments| :=
    S.lip (fun _ => t1) fun _ => f2
  have t3 : t ≤ Numerics.diag N := t2
  have h2 : |t - marked segments| ≤ Numerics.diag N + marked segments := abs_le.2 ⟨by linarith, by linarith⟩
  grw [h2, f3] at h1
  --> h1 : |top N t - top N (marked segments)| ≤ eps
  have h3 := key segments le_rfl
  --> h3 : |top (m * (blocks * segments)) (marked segments)| ≤ (↑segments * (↑blocks + 1) + 1) * eps
  rw [← N] at h3
  --> h3 : |top N (marked segments)| ≤ (↑segments * (↑blocks + 1) + 1) * eps
  rw [← A, ← top, count]
  --> ⊢ |top N t| ≤ ↑(segments * (blocks + 1) + 2) * eps
  push_cast
  --> ⊢ |top N t| ≤ (↑segments * (↑blocks + 1) + 2) * eps
  linarith [abs_sub_abs_le_abs_sub (top N t) (top N (marked segments))]

/-! ## 6. From binary to decimal -/

structure Whole (g : ℕ → ℝ) where
  f : ℕ → ℕ
  eq : ∀ d, g d = f d

def Whole.leaf {n : ℕ} {h : n.AtLeastTwo} : Whole fun _ => @OfNat.ofNat ℝ n (@instOfNatAtLeastTwo ℝ n _ h) :=
  ⟨fun _ => n, fun _ => rfl⟩

def Whole.fork {k : ℕ} {g h : ℕ → ℝ} (a : Whole g) (b : Whole h) : Whole fun d => if d < k then g d else h d :=
  ⟨fun d => if d < k then a.f d else b.f d, fun d => by split_ifs; /-> h✝ : d < k  ⊢ g d = ↑(a.f d) -/ exacts [a.eq d, b.eq d]⟩

def pack (w : ℕ) (f : ℕ → ℕ) (n : ℕ) : ℕ := Nat.rec 0 (fun d r => Nat.shiftLeft (Nat.add r (f d)) w) n

lemma pack_eq (f : ℕ → ℕ) (n : ℕ) : (pack width f n : ℝ) = val n (fun d => f d) * B ^ n := by
  have hs (w n : ℕ) : (pack w f (n + 1) : ℝ) = (pack w f n + f n) * 2 ^ w := by
    norm_cast; /-> ⊢ pack w f (n + 1) = (pack w f n + f n) * 2 ^ w -/ exact Nat.shiftLeft_eq _ _
  induction n with
  --> ⊢ ↑(pack width f 0) = (val 0 fun d => ↑(f d)) * B ^ 0
  | zero => simp [pack, val]
  | succ n ih =>
    --> ih : ↑(pack width f n) = (val n fun d => ↑(f d)) * B ^ n
    --> ⊢ ↑(pack width f (n + 1)) = (val (n + 1) fun d => ↑(f d)) * B ^ (n + 1)
    have : Xp n * B ^ n = 1 := by
      rw [Xp, X, ← mul_pow, one_div_mul_cancel (one_pos.trans_le B_ge).ne', one_pow]
    rw [hs, ih, ← B, val, val, sum_range_succ]
    --> ⊢ ((∑ d ∈ range n, ↑(f d) * Xp d) * B ^ n + ↑(f n)) * B = (∑ x ∈ range n, ↑(f x) * Xp x + ↑(f n) * Xp n) * B ^ (n + 1)
    linear_combination -(f n : ℝ) * B * this

/-- Whether `a / 10^i` and `b / 10^j` enclose `λ² / 2` for `(x - y - 2 e) / u ≤ λ ≤ (x - y + e) / u`. -/
def fits (x y e u a i b j : ℕ) : Bool :=
  Nat.blt (Nat.add y (Nat.mul 2 e)) x &&
  Nat.ble (Nat.mul (Nat.pow (Nat.add (Nat.sub x y) e) 2) (Nat.pow 10 i)) (Nat.mul a (Nat.mul (Nat.pow u 2) 2)) &&
  Nat.ble (Nat.mul b (Nat.mul (Nat.pow u 2) 2))
    (Nat.mul (Nat.pow (Nat.sub x (Nat.add y (Nat.mul 2 e))) 2) (Nat.pow 10 j))

lemma of_fits {x y e u a i b j : ℕ} {l ε : ℝ} (h : fits x y e u a i b j = true) (hu : (0 : ℝ) < u)
    (hl : l = (x - y) / u) (hε : ε = e / u)
    (H : 2 * ε < l → Claim (-(l + ε) ^ 2 / 2) ∧ ¬Claim (-(l - 2 * ε) ^ 2 / 2)) :
    Claim (-(OfScientific.ofScientific a true i)) ∧ ¬Claim (-(OfScientific.ofScientific b true j)) := by
  have sci (a i : ℕ) : (OfScientific.ofScientific a true i : ℝ) = a / 10 ^ i := by
    rw [← Rat.cast_ofScientific (K := ℝ)]
    --> ⊢ ↑(OfScientific.ofScientific a true i) = ↑a / 10 ^ i
    change ((Rat.ofScientific a true i : ℚ) : ℝ) = _
    --> ⊢ ↑(Rat.ofScientific a true i) = ↑a / 10 ^ i
    rw [Rat.ofScientific_true_def, Rat.mkRat_eq_div]; push_cast; /-> ⊢ ↑a / 10 ^ i = ↑a / 10 ^ i -/ rfl
  obtain ⟨⟨h1, h2⟩, h3⟩ : (y + 2 * e < x ∧ (x - y + e) ^ 2 * 10 ^ i ≤ a * (u ^ 2 * 2)) ∧
    b * (u ^ 2 * 2) ≤ (x - (y + 2 * e)) ^ 2 * 10 ^ j := by simpa [fits] using h
  rify [h1.le, show y ≤ x by omega] at h1 h2 h3
  --> h1 : ↑y + 2 * ↑e < ↑x;  h2 : (↑x - ↑y + ↑e) ^ 2 * 10 ^ i ≤ ↑a * (↑u ^ 2 * 2)
  --> h3 : ↑b * (↑u ^ 2 * 2) ≤ (↑x - (↑y + 2 * ↑e)) ^ 2 * 10 ^ j
  obtain ⟨c1, c2⟩ := H (by rw [hl, hε, ← mul_div_assoc]; gcongr; /-> ⊢ 2 * ↑e < ↑x - ↑y -/ linarith)
  --> c1 : Claim (-(l + ε) ^ 2 / 2);  c2 : ¬Claim (-(l - 2 * ε) ^ 2 / 2)
  rw [← div_le_div_iff₀ (by positivity) (by positivity)] at h2 h3
  --> h2 : (↑x - ↑y + ↑e) ^ 2 / (↑u ^ 2 * 2) ≤ ↑a / 10 ^ i
  --> h3 : ↑b / 10 ^ j ≤ (↑x - (↑y + 2 * ↑e)) ^ 2 / (↑u ^ 2 * 2)
  refine ⟨claim_mono c1 ?_, fun c => c2 (claim_mono c ?_)⟩ <;> rw [sci, hl, hε, neg_div, neg_le_neg_iff]
  --> ⊢ ((↑x - ↑y) / ↑u + ↑e / ↑u) ^ 2 / 2 ≤ ↑a / 10 ^ i
  · exact le_of_eq_of_le (by field_simp) h2
  --> c : Claim (-OfScientific.ofScientific b true j)
  --> ⊢ ↑b / 10 ^ j ≤ ((↑x - ↑y) / ↑u - 2 * (↑e / ↑u)) ^ 2 / 2
  · exact le_of_le_of_eq h3 (by field_simp; /-> ⊢ (↑x - (↑y + 2 * ↑e)) ^ 2 = (↑x - ↑y - 2 * ↑e) ^ 2 -/ ring)

def verdict (f : ℕ → ℕ) (w n g c a i b j : ℕ) : Bool :=
  fits (Nat.shiftLeft (pack w f n) g) (Nat.shiftLeft (pack w (fun _ => 18446744073709551616) n) g)
    (Nat.shiftLeft c (Nat.mul w n)) (Nat.shiftLeft (Nat.shiftLeft 1 (Nat.mul w n)) g) a i b j

lemma of_verdict {f : ℕ → ℕ} {w n g c a i b j : ℕ} {l : ℝ} (h : verdict f w n g c a i b j = true)
    (hl : l * (2 ^ w) ^ n = pack w f n - pack w (fun _ => 18446744073709551616) n) {ε : ℝ} (hε : ε = 1 / 2 ^ g)
    (H : 2 * (c * ε) < l → Claim (-(l + c * ε) ^ 2 / 2) ∧ ¬Claim (-(l - 2 * (c * ε)) ^ 2 / 2)) :
    Claim (-(OfScientific.ofScientific a true i)) ∧ ¬Claim (-(OfScientific.ofScientific b true j)) := by
  have sh (x k : ℕ) : (Nat.shiftLeft x k : ℝ) = x * 2 ^ k := by norm_cast; /-> ⊢ x.shiftLeft k = x * 2 ^ k -/ exact Nat.shiftLeft_eq _ _
  refine of_fits h ?_ ?_ ?_ H <;> simp only [sh, Nat.mul_eq, pow_mul, Nat.cast_one]
  --> ⊢ 0 < 1 * (2 ^ w) ^ n * 2 ^ g
  · positivity
  --> ⊢ l = (↑(pack w f n) * 2 ^ g - ↑(pack w (fun x => 18446744073709551616) n) * 2 ^ g) / (1 * (2 ^ w) ^ n * 2 ^ g)
  · rw [← sub_mul, ← hl]; /-> ⊢ l = l * (2 ^ w) ^ n * 2 ^ g / (1 * (2 ^ w) ^ n * 2 ^ g) -/ field_simp
  --> ⊢ ↑c * ε = ↑c * (2 ^ w) ^ n / (1 * (2 ^ w) ^ n * 2 ^ g)
  · rw [hε]; /-> ⊢ ↑c * (1 / 2 ^ g) = ↑c * (2 ^ w) ^ n / (1 * (2 ^ w) ^ n * 2 ^ g) -/ field_simp

theorem conclusion (h : Facts → ∀ s < segments, Linked s (segment s)) (digits : Whole literal) {a i b j : ℕ}
    (hv : verdict digits.f width nn goal count a i b j = true) :
    Facts → Claim (-(OfScientific.ofScientific a true i)) ∧ ¬Claim (-(OfScientific.ofScientific b true j)) :=
  fun H => of_verdict hv (by
    --> ⊢ L * (2 ^ width) ^ nn = ↑(pack width digits.f nn) - ↑(pack width (fun x => 18446744073709551616) nn)
    rw [pack_eq, pack_eq, ← B, ← sub_mul, ← val_sub]
    --> ⊢ L * B ^ nn = (∑ d ∈ range nn, (↑(digits.f d) - ↑18446744073709551616) * Xp d) * B ^ nn
    simp only [L, lam, digits.eq, Nat.cast_ofNat]) eps.eq_1 (bounds H (h H))

end BS
end

open BS in
theorem BS.linked (H : Facts) (s : ℕ) (hs : s < Numerics.segments) : Linked s (Numerics.segment s) := by
  delta Numerics.segment
  extract_lets +usedOnly -merge n M D76 E76 F76 R76 H76 C76 D75 S75 ok75 E75 F75 R75 H75 C75 D74 S74 ok74 E74 F74 R74 H74 C74 D73 S73 ok73 E73 F73 R73 H73 C73 D72 S72 ok72 E72 F72 R72 H72 C72 D71 S71 ok71 E71 F71 R71 H71 C71 D70 S70 ok70 E70 F70 R70 H70 C70 D69 S69 ok69 E69 F69 R69 H69 C69 D68 S68 ok68 E68 F68 R68 H68 C68 D67 S67 ok67 E67 F67 R67 H67 C67 D66 S66 ok66 E66 F66 R66 H66 C66 D65 S65 ok65 E65 F65 R65 H65 C65 D64 S64 ok64 E64 F64 R64 H64 C64 D63 S63 ok63 E63 F63 R63 H63 C63 D62 S62 ok62 E62 F62 R62 H62 C62 D61 S61 ok61 E61 F61 R61 H61 C61 D60 S60 ok60 E60 F60 R60 H60 C60 D59 S59 ok59 E59 F59 R59 H59 C59 D58 S58 ok58 E58 F58 R58 H58 C58 D57 S57 ok57 E57 F57 R57 H57 C57 D56 S56 ok56 E56 F56 R56 H56 C56 D55 S55 ok55 E55 F55 R55 H55 C55 D54 S54 ok54 E54 F54 R54 H54 C54 D53 S53 ok53 E53 F53 R53 H53 C53 D52 S52 ok52 E52 F52 R52 H52 C52 D51 S51 ok51 E51 F51 R51 H51 C51 D50 S50 ok50 E50 F50 R50 H50 C50 D49 S49 ok49 E49 F49 R49 H49 C49 D48 S48 ok48 E48 F48 R48 H48 C48 D47 S47 ok47 E47 F47 R47 H47 C47 D46 S46 ok46 E46 F46 R46 H46 C46 D45 S45 ok45 E45 F45 R45 H45 C45 D44 S44 ok44 E44 F44 R44 H44 C44 D43 S43 ok43 E43 F43 R43 H43 C43 D42 S42 ok42 E42 F42 R42 H42 C42 D41 S41 ok41 E41 F41 R41 H41 C41 D40 S40 ok40 E40 F40 R40 H40 C40 D39 S39 ok39 E39 F39 R39 H39 C39 D38 S38 ok38 E38 F38 R38 H38 C38 D37 S37 ok37 E37 F37 R37 H37 C37 D36 S36 ok36 E36 F36 R36 H36 C36 D35 S35 ok35 E35 F35 R35 H35 C35 D34 S34 ok34 E34 F34 R34 H34 C34 D33 S33 ok33 E33 F33 R33 H33 C33 D32 S32 ok32 E32 F32 R32 H32 C32 D31 S31 ok31 E31 F31 R31 H31 C31 D30 S30 ok30 E30 F30 R30 H30 C30 D29 S29 ok29 E29 F29 R29 H29 C29 D28 S28 ok28 E28 F28 R28 H28 C28 D27 S27 ok27 E27 F27 R27 H27 C27 D26 S26 ok26 E26 F26 R26 H26 C26 D25 S25 ok25 E25 F25 R25 H25 C25 D24 S24 ok24 E24 F24 R24 H24 C24 D23 S23 ok23 E23 F23 R23 H23 C23 D22 S22 ok22 E22 F22 R22 H22 C22 D21 S21 ok21 E21 F21 R21 H21 C21 D20 S20 ok20 E20 F20 R20 H20 C20 D19 S19 ok19 E19 F19 R19 H19 C19 D18 S18 ok18 E18 F18 R18 H18 C18 D17 S17 ok17 E17 F17 R17 H17 C17 D16 S16 ok16 E16 F16 R16 H16 C16 D15 S15 ok15 E15 F15 R15 H15 C15 D14 S14 ok14 E14 F14 R14 H14 C14 D13 S13 ok13 E13 F13 R13 H13 C13 D12 S12 ok12 E12 F12 R12 H12 C12 D11 S11 ok11 E11 F11 R11 H11 C11 D10 S10 ok10 E10 F10 R10 H10 C10 D9 S9 ok9 E9 F9 R9 H9 C9 D8 S8 ok8 E8 F8 R8 H8 C8 D7 S7 ok7 E7 F7 R7 H7 C7 D6 S6 ok6 E6 F6 R6 H6 C6 D5 S5 ok5 E5 F5 R5 H5 C5 D4 S4 ok4 E4 F4 R4 H4 C4 D3 S3 ok3 E3 F3 R3 H3 C3 D2 S2 ok2 E2 F2 R2 H2 C2 D1 S1 ok1 E1 F1 R1 H1 C1 D0 S0 ok0 E0 F0 R0
  have hn : n = Numerics.size s := rfl
  have t76 : Track s n 1 76 D76 := track_start H hs hn rfl fun _ _ a b => (if_pos a).trans (if_neg b)
  have t75 := track_step H hs hn t76 (toom H D76 E76 F76 R76 rfl rfl rfl) ok75 75 D75 S75 rfl (fun _ _ a b => (if_pos a).trans (if_pos b)) rfl rfl
  have t74 := track_step H hs hn t75 (toom H D75 E75 F75 R75 rfl rfl rfl) ok74 74 D74 S74 rfl (fun _ _ a b => (if_pos a).trans (if_pos b)) rfl rfl
  have t73 := track_step H hs hn t74 (toom H D74 E74 F74 R74 rfl rfl rfl) ok73 73 D73 S73 rfl (fun _ _ a b => (if_pos a).trans (if_pos b)) rfl rfl
  have t72 := track_step H hs hn t73 (toom H D73 E73 F73 R73 rfl rfl rfl) ok72 72 D72 S72 rfl (fun _ _ a b => (if_pos a).trans (if_pos b)) rfl rfl
  have t71 := track_step H hs hn t72 (toom H D72 E72 F72 R72 rfl rfl rfl) ok71 71 D71 S71 rfl (fun _ _ a b => (if_pos a).trans (if_pos b)) rfl rfl
  have t70 := track_step H hs hn t71 (toom H D71 E71 F71 R71 rfl rfl rfl) ok70 70 D70 S70 rfl (fun _ _ a b => (if_pos a).trans (if_pos b)) rfl rfl
  … (69 more lines like those above)
  have t0 := track_step H hs hn t1 (toom H D1 E1 F1 R1 rfl rfl rfl) ok0 0 D0 S0 rfl (fun _ _ a b => (if_pos a).trans (if_pos b)) rfl rfl
  exact track_end H hs hn t0 (toom H D0 E0 F0 R0 rfl rfl rfl) (fun _ _ a b => (if_pos a).trans (if_pos b))

/-- The digits of `L`, read off from the literals in `numerics.py`. -/
noncomputable def BS.digits : BS.Whole Numerics.literal := by
  delta Numerics.literal
  exact (.fork (.fork (.fork (.fork (.fork (.fork (.fork (.fork (.fork .leaf .leaf) (.fork .leaf .leaf)) (.fork (.fork .leaf .leaf) (.fork .leaf (.fork .leaf .leaf)))) (.fork (.fork (.fork .leaf .leaf) (.fork .leaf .leaf)) (.fork (.fork .leaf .leaf) (.fork .leaf (.fork .leaf .leaf))))) (.fork (.fork (.fork (.fork .leaf .leaf) (.fork .leaf .leaf)) (.fork (.fork .leaf .leaf) (.fork .leaf (.fork .leaf .leaf)))) (.fork (.fork (.fork .leaf .leaf) (.fork .leaf (.fork .leaf .leaf))) (.fork (.fork .leaf .leaf) (.fork .leaf (.fork .leaf .leaf)))))) (.fork (.fork (.fork (.fork (.fork .leaf .leaf) (.fork … (7730 more characters)

theorem main : Facts → Claim (-8.187168482189527053771433…(1100000 characters)) ∧ ¬Claim (-8.187168482189527053771433…(1100000 characters)) :=
  BS.conclusion BS.linked BS.digits (by decide +kernel)
```
